# The free energy of DNA near melting: bounds proved in Lean

## Problem

I want a rigorous lower bound on the free energy per base pair of a long DNA molecule just below its melting temperature, in the classical Peyrard–Bishop–Dauxois model. Base pair i is stretched by yᵢ ångström, which can be any real number, and the energy in meV is U = Σᵢ [50 (exp(−4.2 yᵢ) − 1)² + (25/2) (1 + 2 exp(−0.35 (yᵢ + yᵢ₋₁))) (yᵢ − yᵢ₋₁)²], for i from 1 to n, with the end clamped at y₀ = 0. The temperature is kT = 26.7 meV, and the free energy is the limit for large n of −(kT/n) ln ∫ exp(−U/kT) dy₁…dyₙ, with no kinetic part. The known value, from my own numerical calculation, is 23.0019627389 meV. Separated strands have 24.586 meV.

## Result

The exact value is 23.00196273891275440266328052519495153628587621047177772012553947698662443431662… The proved lower and upper bounds agree to 3335 decimal places. The bounds differ by 3.5e-3338 of the upper one. The known value quoted above is only approximate.

## The claim in Lean 4

```lean
import Mathlib

open MeasureTheory

/-- The temperature, in meV. -/
noncomputable def temperature : ℝ := 26.7

/-- The energy that it takes to break a base pair, in meV. -/
noncomputable def depth : ℝ := 50

/-- The inverse width of a base pair's well, in 1/Å. -/
noncomputable def steepness : ℝ := 4.2

/-- The spring constant between neighbouring open pairs, in meV/Å². -/
noncomputable def spring : ℝ := 25

/-- The spring between closed pairs is `1 + stiffening` times as stiff. -/
noncomputable def stiffening : ℝ := 2

/-- The rate at which the stiffening fades as the pairs open, in 1/Å. -/
noncomputable def decay : ℝ := 0.35

/-- The energy of the hydrogen bonds in a base pair that is stretched by `y`. -/
noncomputable def bond (y : ℝ) : ℝ := depth * (Real.exp (-steepness * y) - 1) ^ 2

/-- The stacking energy of neighbouring base pairs that are stretched by `y` and `z`. -/
noncomputable def stacking (y z : ℝ) : ℝ :=
  spring / 2 * (1 + stiffening * Real.exp (-decay * (y + z))) * (y - z) ^ 2

/-- The energy of `n` base pairs that follow the pair `y 0`. -/
noncomputable def energy {n : ℕ} (y : Fin (n + 1) → ℝ) : ℝ :=
  ∑ i : Fin n, (bond (y i.succ) + stacking (y i.castSucc) (y i.succ))

/-- The partition function of `n` base pairs that follow a pair clamped at 0. -/
noncomputable def partitionFunction (n : ℕ) : ℝ :=
  ∫ y : Fin n → ℝ, Real.exp (-energy (Fin.cons 0 y) / temperature)

/-- At every large enough size, the free energy per base pair is at least `bound`. -/
def Claim (bound : ℝ) : Prop :=
  ∀ᶠ n : ℕ in Filter.atTop, partitionFunction n ≤ Real.exp (-(n * bound) / temperature)
```

## Numerical facts

These assertions were checked in ball arithmetic. The proof assumes them, as the proposition `Facts` about exact real numbers, with their definitions in the namespace `Numerics`. A body of `...` stands for an array in the certificate.

```python
# The finite facts behind the bound. solver/README.md explains the argument, and Solution.lean proves it.
bits = 12992

pTemp = real(26.7)
pDepth = real(50)
pSpring = real(25)
aa = real(4.2)
rho = real(2)
al = real(0.35)
cc = pSpring / 2 / pTemp
dd = pDepth / pTemp
assert 0 < pTemp and 0 < cc and 0 < dd and 0 < aa and 0 <= rho and 0 < al

# The Boltzmann weights of one pair and of two neighbours.
def mu(x: Real) -> Real:
    return exp(-dd * (exp(-aa * x) - 1) ** 2)
def ker(x: Real, z: Real) -> Real:
    return exp(-cc * (1 + rho * exp(-al * (x + z))) * (x - z) ** 2)

# ---- 0. Long numbers and working precision
# cut(x, k) and thin(x, k) equal x. In ball arithmetic they drop digits that aren't needed, which saves time.
# The radius of cut(x, k) is about 2^(k - 100000).
@table(200000)
def two(k: Nat) -> Real:
    return real(2) ** k
@table(200000)
def big(k: Nat) -> Real:
    return real(2) ** (k + 12992) * 0.5 ** 100000
def cut(x: Real, k: Nat) -> Real:
    return x + big(min(k, 199999)) - big(min(k, 199999))
def thin(x: Real, k: Nat) -> Real:
    return x + x * two(k) - x * two(k)
def rough(x: Real) -> Real:
    return cut(x, 99920)

def nlong() -> Nat: ...
def limb(k: Nat) -> Nat: ...
def limbStart(k: Nat) -> Nat: ...
def longSign(k: Nat) -> Real: ...
def longUp(k: Nat) -> Nat: ...
def longDown(k: Nat) -> Nat: ...
@table(nlong())
def long(k: Nat) -> Real:
    return longSign(k) * sum(limb(limbStart(k) + l) * two(64 * l) for l in range(limbStart(k + 1) - limbStart(k))) * real(2) ** longUp(k) * 0.5 ** longDown(k)

# ---- 1. The trapezoid rule in t, where y = yw + AA arsinh(exp t)
def yw() -> Real: ...
def AA() -> Real: ...
def tau() -> Real: ...
def hh() -> Real: ...
def t0() -> Real: ...
def ymap(t: Real) -> Real:
    return yw() + AA() * log(exp(t) + sqrt(1 + exp(t) ** 2))
def dmap(t: Real) -> Real:
    return AA() * exp(t) / sqrt(1 + exp(t) ** 2)
assert 0 < AA() and 0 < tau() and tau() < pi / 2 and 0 < hh() and ymap(t0()) <= 0

# Bounds on the logarithms of ker and of mu at points with real part at least u and imaginary part at most v.
def grow(u: Real, v: Real) -> Real:
    return cc * v ** 2 + cc * rho * exp(-al * (yw() + u)) * min((u - yw()) ** 2 + v ** 2, (v * (1 + al * abs(u - yw()) / 2)) ** 2)
def growMu(u: Real, v: Real) -> Real:
    return dd * (exp(-aa * u) * min(1, aa * v)) ** 2

def nstrip() -> Nat: ...
def stripMax() -> Real: ...
stripStep = rough(AA() * tau() / nstrip())
stripSlope = rough(cos(tau()) / sin(tau()))
assert 0 < nstrip() and all(2 * grow(yw() + k * stripStep * stripSlope, (real(k) + 1) * stripStep) + growMu(yw() + k * stripStep * stripSlope, (real(k) + 1) * stripStep) <= stripMax() for k in range(nstrip() + 1))

envel = 3 * AA() / cos(tau()) ** 2
sumBase = hh() * envel * (2 * exp(hh()) / (1 - exp(-hh())))
epsTrap = 4 * (exp(stripMax()) * envel) / (exp(2 * pi * tau() / hh()) - 1)

# ---- 2. A Gauss rule with ng nodes replaces the first nq nodes. There are nr near nodes, and we tabulate nt.
def nq() -> Nat: ...
def ng() -> Nat: ...
def nr() -> Nat: ...
def nt() -> Nat: ...
@table(nt() - ng() + nq())
def ybase(j: Nat) -> Real:
    return ymap(t0() + hh() * j)
def wbase(j: Nat) -> Real:
    return hh() * dmap(t0() + hh() * j) * mu(ybase(j))
@table(nt())
def yy(i: Nat) -> Real:
    return long(2 + 2 * i) if i < ng() else ybase(i - ng() + nq())
@table(nt())
def ww(i: Nat) -> Real:
    return long(3 + 2 * i) if i < ng() else wbase(i - ng() + nq())
assert ng() <= nr() and yw() <= yy(0) and all(0 < ww(i) and yy(i) <= yy(i + 1) for i in range(ng()))
sumAll = sum(ww(i) for i in range(ng())) + sumBase

# On a circle, the integrands are at most exp(diskMax + a polynomial).
def centre() -> Real: ...
def radius() -> Real: ...
def shift() -> Real: ...
def npoly() -> Nat: ...
def poly(l: Nat) -> Real: ...
def ncirc() -> Nat: ...
def diskMax() -> Real: ...
def growNear(u: Real, v: Real, e: Real) -> Real:
    return cc * (abs(v) + e) ** 2 + cc * rho * exp(-al * (yw() + u)) * (max(abs(v * cos(al * v / 2) - (u - yw()) * sin(al * v / 2)), 2 / al * abs(sin(al * v / 2))) + e * (1 + al * (abs(v) + abs(u - yw())) / 2)) ** 2
circStep = rough(2 * pi / ncirc())
polySlope = sum(l * abs(poly(l)) for l in range(npoly()))
assert 0 < radius() and abs(shift()) < 1 and 0 < ncirc() and all(2 * growNear(centre() + radius() * (cos(k * circStep) - circStep), radius() * sin(k * circStep), radius() * circStep) - sum(poly(l) * cos(l * (k * circStep)) for l in range(npoly())) + polySlope * circStep <= diskMax() for k in range(ncirc() + 1))

# The difference of the two rules, in a variable that maps the disk onto the unit disk.
nall = nq() + ng()
@table(nall)
def sall(q: Nat) -> Real:
    return ((ybase(q) if q < nq() else yy(q - nq())) - centre()) / radius()
@table(nall)
def tall(q: Nat) -> Real:
    return (sall(q) - shift()) / (1 - shift() * sall(q))
def horner(x: Real, k: Nat, l: Nat) -> Real:
    return 0 if k == 0 else poly(l) + x * horner(x, k - 1, l + 1)
@table(nall)
def wall(q: Nat) -> Real:
    return (wbase(q) if q < nq() else -ww(q - nq())) * exp(horner(sall(q), npoly(), 0))
npair = nall // 2
assert nall == 2 * npair and all(abs(sall(q)) < 1 and abs(tall(q)) < 1 for q in range(nall))

# ---- 3. The tail: a sum of exponentials that solves the eigenvalue equation beyond XX
def nk() -> Nat: ...
def nn() -> Nat: ...
def nm() -> Nat: ...
def nlen(k: Nat) -> Nat: ...
def mlen(k: Nat, n: Nat) -> Nat: ...
def mord(k: Nat, n: Nat) -> Nat: ...
def XX() -> Real: ...
def theta() -> Real: ...
lam = long(0)
lamTail = long(1)
modeStart = 2 + 2 * ng() + nr()
@table(nk())
def sre(k: Nat) -> Real:
    return long(modeStart + 4 * k)
@table(nk())
def sim(k: Nat) -> Real:
    return long(modeStart + 4 * k + 1)
kap = sre(0)
assert 0 < kap and sim(0) == 0 and 0 < nk() and 0 < nlen(0) and 0 < nm() and 0 < theta() and theta() < 1 and 0 <= XX() and XX() <= yy(nr())
assert all(kap <= sre(k) and all(mlen(k, n) <= nm() and mord(k, n) <= nm() for n in range(nlen(k))) for k in range(nk()))

def rate(k: Nat, n: Nat, m: Nat) -> Real:
    return sre(k) + aa * n + 2 * al * m

# The Taylor series of mu in exp(-aa y), and a bound on its remainder.
@table(nn() + 1)
def morse(l: Nat) -> Real:
    return exp(-dd) if l == 0 else 2 * dd * (morse(l - 1) - (0 if l == 1 else morse(l - 2))) / l
@table(nn() + 1)
def morseRem(l: Nat) -> Real:
    return 1 + sum(abs(morse(e)) for e in range(l + 1)) * (1 + exp(dd) * (l + 2 * dd))

# Hermite polynomials. The last index is 0 for the real part and 1 for the imaginary part.
hermStep = 2 * cc / al ** 2
@table(nk(), nn())
def hermRe(k: Nat, n: Nat) -> Real:
    return (sre(k) + aa * n) / al
@table(nk())
def hermIm(k: Nat) -> Real:
    return sim(k) / al
@table(nk(), nn(), 2 * nm(), 2)
def herm(k: Nat, n: Nat, e: Nat, z: Nat) -> Real:
    return real(1 - z) if e == 0 else 0 if 2 * mord(k, n) <= e else hermRe(k, n) * herm(k, n, e - 1, z) + (2 * real(z) - 1) * hermIm(k) * herm(k, n, e - 1, 1 - z) + real(e - 1) * hermStep * herm(k, n, e - 2, z)
def layerDrop(k: Nat, n: Nat) -> Nat: ...
@table(nk(), nn(), 2 * nm(), 2)
def hermThin(k: Nat, n: Nat, e: Nat, z: Nat) -> Real:
    return thin(herm(k, n, e, z), layerDrop(k, n))

rootPi = sqrt(pi / cc)
@table(nk(), nn(), 2 * nm(), 2)
def gauss(k: Nat, n: Nat, l: Nat, z: Nat) -> Real:
    s = sre(k) + aa * n + al * l
    e = layerDrop(k, n) + 100000 - 12992
    return 0 if 2 * mord(k, n) <= l else rootPi * exp(cut((s ** 2 - sim(k) ** 2) / (4 * cc), e)) * (cos(cut(s * sim(k) / (2 * cc), e)) if z == 0 else sin(cut(s * sim(k) / (2 * cc), e)))
@table(nm())
def stiff(j: Nat) -> Real:
    return (-rho * al ** 2 / (4 * cc)) ** j / factorial(j)
@table(nm(), 2 * nm())
def binom(j: Nat, e: Nat) -> Real:
    return choose(2 * j, e)
@table(2 * nm(), 2 * nm())
def intPow(l: Nat, e: Nat) -> Real:
    return real(l) ** e
def shifted(k: Nat, n: Nat, j: Nat, l: Nat, z: Nat) -> Real:
    return sum(binom(j, e) * intPow(l, 2 * j - e) * hermThin(k, n, e, z) for e in range(2 * j + 1))

def eqCut(k: Nat, n: Nat, m: Nat) -> Nat: ...
def srcCut(k: Nat, n: Nat, m: Nat) -> Nat: ...
def srcSize(k: Nat, n: Nat, m: Nat) -> Nat: ...
# The kernel takes the term (k, n, i) to the terms (k, n, m) with these coefficients.
@table(nk(), nn(), nm(), nm(), 2)
def step(k: Nat, n: Nat, m: Nat, i: Nat, z: Nat) -> Real:
    return cut(stiff(m - i) * (gauss(k, n, m + i, 0) * shifted(k, n, m - i, m + i, z) + (2 * real(z) - 1) * gauss(k, n, m + i, 1) * shifted(k, n, m - i, m + i, 1 - z)), eqCut(k, n, m) + 100000 - srcSize(k, n, i)) if i <= m and m < mord(k, n) else 0

# This solves for the coefficients. The proof doesn't rely on it, as their residuals are bounded below.
# Its loops have fewer than eight steps, so that the checker doesn't start threads for them.
lamOpen = lamTail / morse(0)
invOpen = 1 / morse(0)
@table(nk(), nn(), nm(), 2)
def pivot(k: Nat, n: Nat, m: Nat, z: Nat) -> Real:
    u = lamOpen - gauss(k, n, 2 * m, 0)
    v = gauss(k, n, 2 * m, 1)
    return (u if z == 0 else v) / (u * u + v * v) if 0 < n + m and m < mord(k, n) else 0
@table(nk(), nn(), nm(), 8)
def raw(k: Nat, n: Nat, m: Nat, q: Nat) -> Real:
    return 0 if mlen(k, n) <= m else sum(morse(n - (7 * e + f)) * raw(k, 7 * e + f, m, q + 6) if 7 * e + f < n else 0 for e in range((n + 6) // 7) for f in range(7)) if q < 2 else cut(lamOpen * raw(k, n, m, q - 2) + sum(step(k, n, m, 49 * e + 7 * f + g, 0) * raw(k, n, 49 * e + 7 * f + g, q + 2) + (2 * real(q) - 5) * step(k, n, m, 49 * e + 7 * f + g, 1) * raw(k, n, 49 * e + 7 * f + g, 7 - q) if 49 * e + 7 * f + g < m else 0 for e in range((m + 48) // 49) for f in range(min(7, (m - 49 * e + 6) // 7)) for g in range(7)), eqCut(k, n, m)) if q < 4 else cut(morse(0) * long(modeStart + 4 * k + q - 2) if n + m == 0 else pivot(k, n, m, 0) * raw(k, n, m, q - 2) + (2 * real(q) - 9) * pivot(k, n, m, 1) * raw(k, n, m, 7 - q), srcCut(k, n, m)) if q < 6 else cut((raw(k, n, m, q - 2) - raw(k, n, m, q - 6)) * invOpen, srcCut(k, n, m))
@table(nk(), nn(), nm(), 2)
def coef(k: Nat, n: Nat, m: Nat, z: Nat) -> Real:
    return raw(k, n, m, z + 6) if m < mlen(k, n) else 0

# The series of mu times the tail, and the residual of the eigenvalue equation.
@table(nk(), nn(), nm(), 2)
def src(k: Nat, n: Nat, m: Nat, z: Nat) -> Real:
    return sum(morse(n - e) * coef(k, e, m, z) for e in range(n + 1))
def resid(k: Nat, n: Nat, m: Nat, z: Nat) -> Real:
    return (sum(step(k, n, m, i, 0) * src(k, n, i, z) + (2 * real(z) - 1) * step(k, n, m, i, 1) * src(k, n, i, 1 - z) for i in range(m + 1)) if m < mord(k, n) else 0) - lamTail * coef(k, n, m, z)
@table(nm() + 1)
def remScale(j: Nat) -> Real:
    return (rho / theta()) ** j * sqrt(pi / (cc * (1 - theta())))
def rem(s: Real, j: Nat) -> Real:
    return remScale(j) * exp(rough(rough(s + al * j) ** 2 / rough(4 * (cc * (1 - theta()))) - (s + 2 * al * j - kap) * XX()))
def fade(s: Real, x: Real) -> Real:
    return exp(rough(-(s - kap) * x))
def quadScale(s: Real, u: Real) -> Real:
    return exp(rough((rough(s + 1 / AA()) ** 2 + rough(u) ** 2) / rough(4 * cc)))
def coefSize(k: Nat, n: Nat, m: Nat) -> Real:
    return abs(coef(k, n, m, 0)) + abs(coef(k, n, m, 1))
def tailSize(x: Real) -> Real:
    return sum(coefSize(k, n, m) * fade(rate(k, n, m), x) for k in range(nk()) for n in range(nlen(k)) for m in range(nm()))
tailHigh = tailSize(yw())
tailLow = coef(0, 0, 0, 0) + coefSize(0, 0, 0) - tailSize(XX())

# If ratio isn't 0, then aa = 2 al ratio, and the double series is a single one.
ratio = 6
def nmerged() -> Nat: ...
def mergedLen(k: Nat) -> Nat: ...
assert ratio == 0 or all(mlen(k, n) == 0 or ratio * n + mlen(k, n) <= mergedLen(k) for k in range(nk()) for n in range(nlen(k)))
@table(nk(), nmerged(), 2)
def merged(k: Nat, m: Nat, z: Nat) -> Real:
    return sum(coef(k, n, m - ratio * n, z) if ratio * n <= m and m < ratio * n + mlen(k, n) else 0 for n in range(nlen(k)))

def nodeCut(i: Nat) -> Nat: ...
def nodeSlope(i: Nat) -> Nat: ...
def modeOrder(k: Nat) -> Nat: ...
def termOrder(n: Nat, m: Nat) -> Nat: ...
def termGain(n: Nat, m: Nat) -> Nat: ...
evalN = nn() if ratio == 0 else 1
evalM = nm() if ratio == 0 else nmerged()
def tailAt(x: Real, i: Nat) -> Real:
    def level(o: Nat) -> Nat:
        return nodeCut(i) + nodeSlope(i) * o // 65536
    def trim(u: Real, o: Nat) -> Real:
        return cut(u, min(99950, level(o)))
    @table(evalN)
    def un(n: Nat) -> Real:
        return exp(trim(-(aa * n) * x, termOrder(n, 0)))
    @table(evalM)
    def zm(m: Nat) -> Real:
        return exp(trim(-(2 * al * m) * x, termOrder(0, m)))
    @table(evalN, evalM)
    def both(n: Nat, m: Nat) -> Real:
        return un(n) * zm(m)
    @table((nk() + 11) // 12, evalN, evalM)
    def pw(g: Nat, n: Nat, m: Nat) -> Real:
        return cut(both(n, m), level(modeOrder(12 * g)) - termGain(n, m))
    def series(k: Nat, z: Nat) -> Real:
        return cut(sum(coef(k, n, m, z) * pw(k // 12, n, m) for n in range(nlen(k)) for m in range(mlen(k, n))) if ratio == 0 else sum(merged(k, m, z) * pw(k // 12, 0, m) for m in range(mergedLen(k))), level(modeOrder(k)))
    def mode(k: Nat) -> Real:
        phase = trim(sim(k) * x, modeOrder(k))
        return exp(trim(-sre(k) * x, modeOrder(k))) * (series(k, 0) * cos(phase) + series(k, 1) * sin(phase))
    return sum(mode(k) for k in range(nk()))

# ---- 4. The near nodes: a trial vector vv, its residuals, and a Temple-type bound
def ntail() -> Nat: ...
def farBand() -> Real: ...
def band() -> Real: ...
def logHigh() -> Real: ...
def logLow() -> Real: ...
def lo(i: Nat) -> Nat: ...
def hi(i: Nat) -> Nat: ...
@table(nt())
def pp(i: Nat) -> Real:
    return exp(-kap * yy(i)) if i < ntail() else tailAt(yy(i), i)
@table(nr())
def vv(i: Nat) -> Real:
    return long(2 + 2 * ng() + i)
cHigh = exp(logHigh())
cLow = exp(logLow())
assert 0 < tailLow and tailHigh <= cHigh and ntail() <= nr() and all(yy(i) + farBand() <= XX() for i in range(ntail()))
assert all(cLow * exp(rough(-kap * yy(i))) <= min(vv(i), pp(i)) and max(vv(i), pp(i)) <= cHigh * exp(rough(-kap * yy(i))) for i in range(nr()))
assert kap + 1 / AA() <= cc * band() and kap + 1 / AA() <= cc * farBand()
assert all(lo(i) <= i and i < hi(i) and (lo(i) == 0 or yy(lo(i) - 1) + band() <= yy(i)) and yy(i) + band() <= yy(hi(i)) for i in range(nr()))
def beyond(b: Real) -> Real:
    return sumAll * exp(-(cc * b - kap - 1 / AA()) * b)
epsBand = cHigh * beyond(band()) / cLow

@table(nt())
def logq(j: Nat) -> Real:
    return log(ww(j) * (vv(j) if j < nr() else pp(j)))
@table(nt())
def su(j: Nat) -> Real:
    return exp(-al * yy(j))
# With these, an entry's exponent takes two multiplications.
@table(nt(), 10)
def feat(j: Nat, k: Nat) -> Real:
    x = yy(j) - yw()
    u = su(j)
    v = cc * rho * u
    return 2 * cc * x if k == 0 else 2 * v * x if k == 1 else v if k == 2 else v * x ** 2 if k == 3 else logq(j) + (v * v - 4 * cc * v - cc) * x ** 2 if k == 4 else u * x if k == 5 else x if k == 6 else u if k == 7 else u * x ** 2 if k == 8 else logq(j) + (u * u - u - cc) * x ** 2
def place(j: Nat) -> Nat: ...
def firm(j: Nat) -> Nat: ...
def colCut(j: Nat) -> Nat: ...
def fullCut(i: Nat) -> Nat: ...
def halfCut(i: Nat) -> Nat: ...
def maxCut() -> Nat: ...

# fastExp(t, i, j, e) equals exp(t). It divides out tabulated factors, which it chooses in fixed-point arithmetic.
def useFast() -> Nat: ...
def fastCut() -> Nat: ...
def logCut() -> Nat: ...
def topBit() -> Nat: ...
ln2 = cut(log(2), 99400)
def bitsOf(x: Real, n: Nat, acc: Nat) -> Nat:
    return acc if n == 0 else bitsOf(x + x, n - 1, acc * 2 % 281474976710656) if x < 0.5 else bitsOf(x + x - 1, n - 1, (acc * 2 + 1) % 281474976710656)
def short(x: Real, n: Nat) -> Real:
    d = bitsOf(x, 24, 0)
    return (d + (0 if n == 0 else short(x * 16777216 - d, n - 1))) / 16777216
@table(21 * useFast(), 256)
def fac(s: Nat, k: Nat) -> Real:
    return abs(short(cut(exp(cut(-ln2 * k / two(8 * s + 8) - ln2 / two(420), 99480)), 99480), 6)) + 1 / two(168)
@table(21 * useFast(), 256)
def logFac(s: Nat, k: Nat) -> Real:
    return cut(log(fac(s, k)), logCut())
@table(20000 * useFast())
def octave(k: Nat) -> Real:
    return two(topBit()) / two(k)
@table(20000 * useFast())
def logOctave(k: Nat) -> Real:
    return cut(log(octave(k)), logCut())
def reduced(t: Real, e: Nat, w0: Nat, w1: Nat, w2: Nat, w3: Nat, w4: Nat, w5: Nat, w6: Nat, w7: Nat) -> Real:
    return exp(cut(t - logOctave(w0) - logFac(0, w1 // 65536 % 256) - logFac(1, w1 // 256 % 256) - logFac(2, w1 // 1 % 256) - logFac(3, w2 // 65536 % 256) - logFac(4, w2 // 256 % 256) - logFac(5, w2 // 1 % 256) - logFac(6, w3 // 65536 % 256) - logFac(7, w3 // 256 % 256) - logFac(8, w3 // 1 % 256) - logFac(9, w4 // 65536 % 256) - logFac(10, w4 // 256 % 256) - logFac(11, w4 // 1 % 256) - logFac(12, w5 // 65536 % 256) - logFac(13, w5 // 256 % 256) - logFac(14, w5 // 1 % 256) - logFac(15, w6 // 65536 % 256) - logFac(16, w6 // 256 % 256) - logFac(17, w6 // 1 % 256) - logFac(18, w7 // 65536 % 256) - logFac(19, w7 // 256 % 256) - logFac(20, w7 // 1 % 256), e)) * ((((octave(w0) * fac(0, w1 // 65536 % 256)) * (fac(1, w1 // 256 % 256) * (fac(2, w1 // 1 % 256) * fac(3, w2 // 65536 % 256)))) * ((fac(4, w2 // 256 % 256) * (fac(5, w2 // 1 % 256) * fac(6, w3 // 65536 % 256))) * (fac(7, w3 // 256 % 256) * (fac(8, w3 // 1 % 256) * fac(9, w4 // 65536 % 256))))) * (((fac(10, w4 // 256 % 256) * fac(11, w4 // 1 % 256)) * (fac(12, w5 // 65536 % 256) * (fac(13, w5 // 256 % 256) * fac(14, w5 // 1 % 256)))) * ((fac(15, w6 // 65536 % 256) * (fac(16, w6 // 256 % 256) * fac(17, w6 // 1 % 256))) * (fac(18, w7 // 65536 % 256) * (fac(19, w7 // 256 % 256) * fac(20, w7 // 1 % 256))))))
@table(nt() * useFast(), 10, 5)
def fixedPair(i: Nat, k: Nat, l: Nat) -> Nat:
    x = cut(feat(i, k), 99400)
    z = topBit() / 2 - x / ln2 if k % 5 == 4 else x / ln2 if k % 5 % 2 == 0 else x
    return bitsOf(cut(0.5 + (z + ln2 / two(420)) / 281474976710656, 99460), 48 * l + 72, 0)
@table(nt() * useFast(), 10, 10)
def fixed(i: Nat, k: Nat, l: Nat) -> Nat:
    return fixedPair(i, k, l // 2) // 16777216 if l % 2 == 0 else fixedPair(i, k, l // 2) % 16777216
def tableExp(t: Real, i: Nat, j: Nat, e: Nat) -> Real:
    fa0 = fixed(i, 0, 0) + fixed(j, 5, 0)
    fa1 = fixed(i, 0, 1) + fixed(j, 5, 1)
    fa2 = fixed(i, 0, 2) + fixed(j, 5, 2)
    fa3 = fixed(i, 0, 3) + fixed(j, 5, 3)
    fa4 = fixed(i, 0, 4) + fixed(j, 5, 4)
    fa5 = fixed(i, 0, 5) + fixed(j, 5, 5)
    fa6 = fixed(i, 0, 6) + fixed(j, 5, 6)
    fa7 = fixed(i, 0, 7) + fixed(j, 5, 7)
    fa8 = fixed(i, 0, 8) + fixed(j, 5, 8)
    fa9 = fixed(i, 0, 9) + fixed(j, 5, 9)
    fb0 = fixed(i, 1, 0) + fixed(j, 6, 0)
    fb1 = fixed(i, 1, 1) + fixed(j, 6, 1)
    fb2 = fixed(i, 1, 2) + fixed(j, 6, 2)
    fb3 = fixed(i, 1, 3) + fixed(j, 6, 3)
    fb4 = fixed(i, 1, 4) + fixed(j, 6, 4)
    fb5 = fixed(i, 1, 5) + fixed(j, 6, 5)
    fb6 = fixed(i, 1, 6) + fixed(j, 6, 6)
    fb7 = fixed(i, 1, 7) + fixed(j, 6, 7)
    fb8 = fixed(i, 1, 8) + fixed(j, 6, 8)
    fb9 = fixed(i, 1, 9) + fixed(j, 6, 9)
    fc0 = fixed(i, 2, 0) + fixed(j, 7, 0)
    fc1 = fixed(i, 2, 1) + fixed(j, 7, 1)
    fc2 = fixed(i, 2, 2) + fixed(j, 7, 2)
    fc3 = fixed(i, 2, 3) + fixed(j, 7, 3)
    fc4 = fixed(i, 2, 4) + fixed(j, 7, 4)
    fc5 = fixed(i, 2, 5) + fixed(j, 7, 5)
    fc6 = fixed(i, 2, 6) + fixed(j, 7, 6)
    fc7 = fixed(i, 2, 7) + fixed(j, 7, 7)
    fc8 = fixed(i, 2, 8) + fixed(j, 7, 8)
    fc9 = fixed(i, 2, 9) + fixed(j, 7, 9)
    fd0 = fixed(i, 3, 0) + fixed(j, 8, 0)
    fd1 = fixed(i, 3, 1) + fixed(j, 8, 1)
    fd2 = fixed(i, 3, 2) + fixed(j, 8, 2)
    fd3 = fixed(i, 3, 3) + fixed(j, 8, 3)
    fd4 = fixed(i, 3, 4) + fixed(j, 8, 4)
    fd5 = fixed(i, 3, 5) + fixed(j, 8, 5)
    fd6 = fixed(i, 3, 6) + fixed(j, 8, 6)
    fd7 = fixed(i, 3, 7) + fixed(j, 8, 7)
    fd8 = fixed(i, 3, 8) + fixed(j, 8, 8)
    fd9 = fixed(i, 3, 9) + fixed(j, 8, 9)
    col9 = 4611686018427387904 + fixed(i, 4, 9) + fixed(j, 9, 9) + (fc0 * fd9 + fc1 * fd8 + fc2 * fd7 + fc3 * fd6 + fc4 * fd5 + fc5 * fd4 + fc6 * fd3 + fc7 * fd2 + fc8 * fd1 + fc9 * fd0) - (fa0 * fb9 + fa1 * fb8 + fa2 * fb7 + fa3 * fb6 + fa4 * fb5 + fa5 * fb4 + fa6 * fb3 + fa7 * fb2 + fa8 * fb1 + fa9 * fb0)
    col8 = col9 // 16777216 + 4611685743549480960 + fixed(i, 4, 8) + fixed(j, 9, 8) + (fc0 * fd8 + fc1 * fd7 + fc2 * fd6 + fc3 * fd5 + fc4 * fd4 + fc5 * fd3 + fc6 * fd2 + fc7 * fd1 + fc8 * fd0) - (fa0 * fb8 + fa1 * fb7 + fa2 * fb6 + fa3 * fb5 + fa4 * fb4 + fa5 * fb3 + fa6 * fb2 + fa7 * fb1 + fa8 * fb0)
    col7 = col8 // 16777216 + 4611685743549480960 + fixed(i, 4, 7) + fixed(j, 9, 7) + (fc0 * fd7 + fc1 * fd6 + fc2 * fd5 + fc3 * fd4 + fc4 * fd3 + fc5 * fd2 + fc6 * fd1 + fc7 * fd0) - (fa0 * fb7 + fa1 * fb6 + fa2 * fb5 + fa3 * fb4 + fa4 * fb3 + fa5 * fb2 + fa6 * fb1 + fa7 * fb0)
    col6 = col7 // 16777216 + 4611685743549480960 + fixed(i, 4, 6) + fixed(j, 9, 6) + (fc0 * fd6 + fc1 * fd5 + fc2 * fd4 + fc3 * fd3 + fc4 * fd2 + fc5 * fd1 + fc6 * fd0) - (fa0 * fb6 + fa1 * fb5 + fa2 * fb4 + fa3 * fb3 + fa4 * fb2 + fa5 * fb1 + fa6 * fb0)
    col5 = col6 // 16777216 + 4611685743549480960 + fixed(i, 4, 5) + fixed(j, 9, 5) + (fc0 * fd5 + fc1 * fd4 + fc2 * fd3 + fc3 * fd2 + fc4 * fd1 + fc5 * fd0) - (fa0 * fb5 + fa1 * fb4 + fa2 * fb3 + fa3 * fb2 + fa4 * fb1 + fa5 * fb0)
    col4 = col5 // 16777216 + 4611685743549480960 + fixed(i, 4, 4) + fixed(j, 9, 4) + (fc0 * fd4 + fc1 * fd3 + fc2 * fd2 + fc3 * fd1 + fc4 * fd0) - (fa0 * fb4 + fa1 * fb3 + fa2 * fb2 + fa3 * fb1 + fa4 * fb0)
    col3 = col4 // 16777216 + 4611685743549480960 + fixed(i, 4, 3) + fixed(j, 9, 3) + (fc0 * fd3 + fc1 * fd2 + fc2 * fd1 + fc3 * fd0) - (fa0 * fb3 + fa1 * fb2 + fa2 * fb1 + fa3 * fb0)
    col2 = col3 // 16777216 + 4611685743549480960 + fixed(i, 4, 2) + fixed(j, 9, 2) + (fc0 * fd2 + fc1 * fd1 + fc2 * fd0) - (fa0 * fb2 + fa1 * fb1 + fa2 * fb0)
    col1 = col2 // 16777216 + 4611685743549480960 + fixed(i, 4, 1) + fixed(j, 9, 1) + (fc0 * fd1 + fc1 * fd0) - (fa0 * fb1 + fa1 * fb0)
    col0 = col1 // 16777216 + 4611685743549480960 + fixed(i, 4, 0) + fixed(j, 9, 0) + (fc0 * fd0) - (fa0 * fb0)
    return reduced(t, e, min(19999, col0 % 16777216), col1 % 16777216, col2 % 16777216, col3 % 16777216, col4 % 16777216, col5 % 16777216, col6 % 16777216, col7 % 16777216)
def fastExp(t: Real, i: Nat, j: Nat, e: Nat) -> Real:
    return tableExp(t, i, j, e) if e < fastCut() else exp(t)

# The kernel between the nodes i and j, times the weights and the trial vector at both.
def entry(i: Nat, j: Nat, k: Nat) -> Real:
    gap = (place(i) - place(j)) + (place(j) - place(i)) - 1
    e = min(maxCut(), k + colCut(i) + colCut(j) + gap * gap // 256 * (256 + firm(i) * firm(j) // 256) // 65536 - 200000)
    return fastExp(feat(i, 4) + feat(j, 9) + cut(feat(i, 0) + feat(j, 5), e) * cut(feat(i, 1) + feat(j, 6), e) - cut(feat(i, 2) + feat(j, 7), e) * cut(feat(i, 3) + feat(j, 8), e), i, j, e)
@table(nr())
def outside(i: Nat) -> Real:
    return sum(entry(i, nr() + j, fullCut(i)) for j in range(hi(i) - nr())) / (ww(i) * vv(i))

# A tree of paths to the node root gives a Poincare inequality.
def root() -> Nat: ...
def parent(i: Nat) -> Nat: ...
def logDist(i: Nat) -> Real: ...
@table(nr())
def path(i: Nat) -> Real:
    return 0 if i == root() else exp(rough(logDist(i)))
assert root() < nr() and all(i == root() or (parent(i) < nr() and path(parent(i)) < path(i) and 1 <= ww(i) * vv(i) * ker(rough(yy(i)), rough(yy(parent(i)))) * (ww(parent(i)) * vv(parent(i))) * (path(i) - path(parent(i))) ** 2) for i in range(nr()))

@table(nr())
def mass(i: Nat) -> Real:
    return ww(i) * vv(i) ** 2
massAll = sum(mass(i) for i in range(nr()))

# The quadratic form's part from some rows, or -1 if their residuals are too large. Entries within the rows are used twice.
def nslab() -> Nat: ...
def slabStart(b: Nat) -> Nat: ...
def slabWidth(b: Nat) -> Nat: ...
def keep(i: Nat) -> Nat: ...
def logTemple() -> Real: ...
def slab(first: Nat, rows: Nat, width: Nat) -> Real:
    @table(rows, width)
    def kept(r: Nat, d: Nat) -> Real:
        return entry(first + r, first + r - d, min(fullCut(first + r), fullCut(first + r - d))) if d <= r and d < keep(first + r) else 0
    def pair(i: Nat, j: Nat, k: Nat) -> Real:
        return kept(i - first, i - j) if first <= j and i < first + rows and i - j < width and i - j < keep(first + (i - first)) else entry(i, j, k)
    @table(rows)
    def below(r: Nat) -> Real:
        return sum(pair(first + r, lo(first + r) + j, fullCut(first + r)) for j in range(first + r - lo(first + r)))
    @table(rows)
    def defect(r: Nat) -> Real:
        i = first + r
        return abs(below(r) + ww(i) * mass(i) + sum(pair(i + 1 + j, i, halfCut(i)) for j in range(min(hi(i), nr()) - (i + 1))) + mass(i) * (outside(i) / pp(i) - lam)) + 3 * epsBand * mass(i)
    return sum(2 * below(r) + ww(first + r) * mass(first + r) for r in range(rows)) if sum(defect(r) * path(first + r) for r in range(rows)) <= exp(logTemple()) and sum(defect(r) * path(first + r) ** 2 for r in range(rows)) <= 1 / (4 * real(nslab())) else -1
@table(nslab())
def slabs(b: Nat) -> Real:
    return slab(slabStart(b), slabStart(b + 1) - slabStart(b), slabWidth(b))
assert slabStart(0) == 0 and slabStart(nslab()) == nr() and all(slabStart(b) <= slabStart(b + 1) and 0 < slabs(b) for b in range(nslab()))

formNear = sum(slabs(b) for b in range(nslab())) - lam * massAll
formUp = formNear + sum(mass(i) * (outside(i) / pp(i)) for i in range(nr()))
temple = nslab() * exp(logTemple())

# The trial vector for the other bound is vv on the near nodes, and zeta times the tail on the rest.
def zeta() -> Real: ...
formLow = formNear + sum(ww(i) * (outside(i) * (2 * zeta() * vv(i) - zeta() ** 2 * pp(i)) - zeta() ** 2 * epsBand * pp(i) ** 2) for i in range(nr()))
massFar = hh() * (AA() * exp(t0()) / (1 + exp(t0()))) * exp(-dd) * (tailLow * exp(-kap * (yw() + AA() * (log(1 + 2 * exp(t0())) + hh() * (nr() + nq()))))) ** 2 / (2 * kap * AA() * hh())

# ---- 5. The moments of the difference of the two rules, and the errors that depend on them
# They come last, so that their tables and the slabs aren't in memory together.
def nblock() -> Nat: ...
def momCut() -> Nat: ...
def powCut(q: Nat) -> Nat: ...
def powRate(q: Nat) -> Nat: ...
@table(4, nall)
def powA(e: Nat, q: Nat) -> Real:
    return tall(q) ** e
@table(8, nall)
def powB(e: Nat, q: Nat) -> Real:
    return tall(q) ** (4 * e)
@table(32, nall)
def powC(e: Nat, q: Nat) -> Real:
    return cut(powB(e // 4, q) * powA(e % 4, q), powCut(q))
@table(32, npair)
def powPair(e: Nat, q: Nat) -> Real:
    return cut(powC(e, 2 * q) * powC(e, 2 * q + 1), powCut(2 * q))
@table(nall)
def powD(q: Nat) -> Real:
    return powC(31, q) * tall(q)
@table(16, nall)
def powE(e: Nat, q: Nat) -> Real:
    return cut(powD(q) ** e, powCut(q))
def cutPow(x: Real, e: Nat, k: Nat) -> Real:
    return 1 if e == 0 else cut(cutPow(x, e // 2, k) ** 2, k) * (x if e % 2 == 1 else 1)
@table(nall)
def powF(q: Nat) -> Real:
    return cut(powE(15, q) * powD(q), powCut(q))
def momBlock(b: Nat) -> Real:
    @table(nall)
    def outer(q: Nat) -> Real:
        return cut(wall(q) * cutPow(powF(q), b, powCut(q)), momCut())
    def part(g: Nat) -> Real:
        @table(nall)
        def inner(q: Nat) -> Real:
            return cut(outer(q) * powE(g, q), momCut())
        # Winograd's trick takes one multiplication for each pair of nodes.
        @table(npair)
        def level(q: Nat) -> Nat:
            return min(99500, powCut(2 * q) + (16 * b + g) * powRate(q) // 1024)
        @table(npair)
        def unit(q: Nat) -> Real:
            return big(momCut() + 100000 - level(q) - 12992)
        @table(npair, 2)
        def lifted(q: Nat, z: Nat) -> Real:
            return inner(2 * q + z) / unit(q) + big(level(q))
        common = sum(inner(2 * q) * inner(2 * q + 1) / unit(q) if level(q) < 99500 else 0 for q in range(npair))
        return sum(abs(sum(unit(q) * ((lifted(q, 0) + powC(e, 2 * q + 1) - big(level(q))) * (lifted(q, 1) + powC(e, 2 * q) - big(level(q))) - powPair(e, q)) if level(q) < 99500 else inner(2 * q) * powC(e, 2 * q) + inner(2 * q + 1) * powC(e, 2 * q + 1) for q in range(npair)) - common) for e in range(32))
    return sum(part(g) for g in range(16))
momErr = sum(momBlock(b) for b in range(nblock())) + sum(abs(wall(q)) * abs(tall(q)) ** (512 * nblock()) / (1 - abs(tall(q))) for q in range(nall))

epsGauss = exp(diskMax()) * momErr
epsWall = mu(ymap(t0())) * (sumBase + 2 * AA())
epsRule = epsTrap + epsWall + epsGauss
epsOp = epsRule * exp(5 / (4 * cc * AA() ** 2)) * (2 * AA() + sumAll)

def termErr(k: Nat, n: Nat, m: Nat) -> Real:
    return coefSize(k, n, m) * (epsRule * quadScale(rate(k, n, m), sim(k)) * fade(rate(k, n, m), XX()) + morseRem(nlen(k) - n) * rem(rate(k, nlen(k), m), 0)) + (abs(src(k, n, m, 0)) + abs(src(k, n, m, 1))) * rem(rate(k, n, m), mord(k, n) - m) + (abs(resid(k, n, m, 0)) + abs(resid(k, n, m, 1))) * fade(rate(k, n, m), XX())
epsTail = sum(termErr(k, n, m) for k in range(nk()) for n in range(nlen(k)) for m in range(nm()))
epsFar = (epsTail + (1 + tailHigh) * beyond(farBand())) / tailLow

# ---- 6. The bounds
lamUp = max(lamTail + epsFar, lam + max(0, formUp + 3 * epsBand * massAll + 4 * temple ** 2) / mass(root()))

fLow = real(23.001962738912754402663280…(3340 characters))
fHigh = real(23.001962738912754402663280…(3340 characters))
lamLow = sqrt(exp(-fHigh / pTemp) ** 2 + 4 * epsOp)
assert 0 < lam and lamUp ** 2 + 4 * epsOp < exp(-fLow / pTemp) ** 2
assert 0 <= zeta() and 0 <= zeta() ** 2 * (lamTail - epsFar - lamLow) and 0 < formLow + (lam - lamLow) * massAll + zeta() ** 2 * (lamTail - epsFar - lamLow) * massFar
```

The certificate's arrays, by value or by size: yw = -1.0047766096774626; AA = 56.80783706899959; tau = 1.3520469696626427; hh = 0.0006370346674120884; t0 = -8.613486619050617; nstrip = 10957; stripMax = 5628.2869206122405; nq = 13169; ng = 3465; nr = 7542; centre = 35.8808039614657; radius = 42.415430653206876; shift = -0.7005090655237701; npoly = 41; poly: 41; ncirc = 123561; diskMax = 0.001; nblock = 61; XX = 173.28808278928108; theta = 0.03096534149918676; zeta = 1.0; root = 420; momCut = 88857; powCut: 16634; powRate: 8317; nk = 125; nn = 13; nm = 73; mlen: 125 × 13; mord: 125 × 13; nlen: 125; srcCut: 125 × 13 × 73; srcSize: 125 × 13 × 73; eqCut: 125 × 13 × 73; layerDrop: 125 × 13; mergedLen: 125; nmerged = 77; modeOrder: 125; termOrder: 1 × 77; termGain: 1 × 77; farBand = 129.1730265929106; ntail = 3618; logHigh = 66.7313583111286; logLow = -8; band = 129.29723692524524; nt = 11122; lo: 7542; hi: 7542; logDist: 7542; parent: 7542; halfCut: 7542; fullCut: 7542; colCut: 11122; maxCut = 99958; useFast = 1; fastCut = 94400; topBit = 40; logCut = 88831; logTemple = -3847.1053349178806; nslab = 2; slabStart = [0, 3568, 7542]; slabWidth = [3568, 2654]; keep: 7542; place: 11122; firm: 11122; nodeCut: 11122; nodeSlope: 11122; nlong = 14974; limb: 2117005; limbStart: 14975; longSign: 14974; longUp: 14974; longDown: 14974.

## Proof

Comments that start with `-->` or `/->` are Lean's own output: what is new in the first goal and its hypotheses before the next tactic, apart from very long entries. In them, … is a subterm that hasn't changed since that goal or hypothesis was last shown.

```lean
/-! ## 1. Norms of integral operators with nonnegative kernels -/

namespace PBD
open MeasureTheory Filter Topology Finset
open scoped ENNReal NNReal

section Operator
variable {X Y Z : Type} [MeasurableSpace X] [MeasurableSpace Y] [MeasurableSpace Z]

/-- The operator with kernel `K` maps L²(n) to L²(m), and its squared norm is at most `C`. -/
def OpLe (K : X → Y → ℝ≥0∞) (m : Measure X) (n : Measure Y) (C : ℝ≥0∞) : Prop :=
  ∀ f : Y → ℝ≥0∞, Measurable f → ∫⁻ x, (∫⁻ y, K x y * f y ∂n) ^ 2 ∂m ≤ C * ∫⁻ y, f y ^ 2 ∂n

lemma OpLe.mono {K : X → Y → ℝ≥0∞} {m n C D} (h : OpLe K m n C) (hD : C ≤ D) : OpLe K m n D :=
  fun f hf => (h f hf).trans (by gcongr)

lemma cauchy (m : Measure X) {f g : X → ℝ≥0∞} (hf : Measurable f) (hg : Measurable g) :
    (∫⁻ x, f x * g x ∂m) ^ 2 ≤ (∫⁻ x, f x ^ 2 ∂m) * ∫⁻ x, g x ^ 2 ∂m := by
  have h := ENNReal.lintegral_mul_le_Lp_mul_Lq m Real.HolderConjugate.two_two hf.aemeasurable hg.aemeasurable
  --> h : ∫⁻ (a : X), (f * g) a ∂m ≤ (∫⁻ (a : X), f a ^ 2 ∂m) ^ (1 / 2) * (∫⁻ (a : X), g a ^ 2 ∂m) ^ (1 / 2)
  have e : ∀ a : ℝ≥0∞, (a ^ (1 / 2 : ℝ)) ^ 2 = a := fun a => by
    --> a : ℝ≥0∞  ⊢ (a ^ (1 / 2)) ^ 2 = a
    rw [← ENNReal.rpow_natCast, ← ENNReal.rpow_mul]; /-> ⊢ a ^ (1 / 2 * ↑2) = a -/ norm_num
  have := pow_le_pow_left' h 2
  --> this : (∫⁻ (a : X), (f * g) a ∂m) ^ 2 ≤ ((∫⁻ (a : X), f a ^ 2 ∂m) ^ (1 / 2) * (∫⁻ (a : X), g a ^ 2 ∂m) ^ (1 / 2)) ^ 2
  rw [mul_pow, e, e] at this
  --> this : (∫⁻ (a : X), (f * g) a ∂m) ^ 2 ≤ (∫⁻ (a : X), f a ^ 2 ∂m) * ∫⁻ (a : X), g a ^ 2 ∂m
  simpa using this

lemma adjoint {K : X → Y → ℝ≥0∞} (m : Measure X) (n : Measure Y) [SFinite m] [SFinite n]
    (hK : Measurable (Function.uncurry K)) {f g} (hf : Measurable f) (hg : Measurable g) :
    ∫⁻ x, f x * ∫⁻ y, K x y * g y ∂n ∂m = ∫⁻ y, g y * ∫⁻ x, K x y * f x ∂m ∂n := by
  calc _ = ∫⁻ x, ∫⁻ y, f x * (K x y * g y) ∂n ∂m :=
        lintegral_congr fun x => (lintegral_const_mul _ (by fun_prop)).symm
    _ = ∫⁻ y, ∫⁻ x, f x * (K x y * g y) ∂m ∂n := lintegral_lintegral_swap (by fun_prop)
    _ = _ := lintegral_congr fun y => by
        --> y : Y  ⊢ ∫⁻ (x : X), f x * (K x y * g y) ∂m = g y * ∫⁻ (x : X), K x y * f x ∂m
        rw [← lintegral_const_mul _ (by fun_prop)]; /-> ⊢ ∫⁻ (x : X), f x * (K x y * g y) ∂m = ∫⁻ (a : X), g y * (K a y * f a) ∂m -/ exact lintegral_congr fun x => by ring

lemma OpLe.swap {K : X → Y → ℝ≥0∞} {m n C} [SigmaFinite m] [SigmaFinite n]
    (hK : Measurable (Function.uncurry K)) (h : OpLe K m n C) : OpLe (fun y x => K x y) n m C := by
  intro f hf
  --> f : X → ℝ≥0∞;  hf : Measurable f
  --> ⊢ ∫⁻ (x : Y), (∫⁻ (y : X), (fun y x => K x y) x y * f y ∂m) ^ 2 ∂n ≤ C * ∫⁻ (y : X), f y ^ 2 ∂m
  by_contra! hlt
  --> hlt : C * ∫⁻ (y : X), f y ^ 2 ∂m < ∫⁻ (x : Y), (∫⁻ (y : X), K y x * f y ∂m) ^ 2 ∂n  ⊢ False
  rw [lintegral_eq_nnreal _ n] at hlt
  --> hlt : C * ∫⁻ (y : X), f y ^ 2 ∂m < ⨆ φ, ⨆ (_ : ∀ (x : Y), ↑(φ x) ≤ (∫⁻ (y : X), K y x * f y ∂m) ^ 2), (SimpleFunc.map ENNReal.ofNNReal φ).lintegral n
  simp only [lt_iSup_iff, ← SimpleFunc.lintegral_eq_lintegral] at hlt
  --> hlt : ∃ i, ∃ (_ : ∀ (x : Y), ↑(i x) ≤ (∫⁻ (y : X), K y x * f y ∂m) ^ 2), C * ∫⁻ (y : X), f y ^ 2 ∂m < ∫⁻ (a : Y), (SimpleFunc.map ENNReal.ofNNReal i) a ∂n
  obtain ⟨φ, hφ, hlt⟩ := hlt
  --> φ : SimpleFunc Y ℝ≥0;  hφ : ∀ (x : Y), ↑(φ x) ≤ (∫⁻ (y : X), K y x * f y ∂m) ^ 2
  --> hlt : C * ∫⁻ (y : X), f y ^ 2 ∂m < ∫⁻ (a : Y), (SimpleFunc.map ENNReal.ofNNReal φ) a ∂n
  obtain ⟨g, hg, hfin, hbig⟩ := exists_lt_lintegral_simpleFunc_of_lt_lintegral (f := φ) hlt
  --> g : SimpleFunc Y ℝ≥0;  hg : ∀ (x : Y), g x ≤ φ x;  hfin : ∫⁻ (x : Y), ↑(g x) ∂n < ∞
  --> hbig : C * ∫⁻ (y : X), f y ^ 2 ∂m < ∫⁻ (x : Y), ↑(g x) ∂n
  replace hg := fun y => (ENNReal.coe_le_coe.2 (hg y)).trans (hφ y)
  --> hg : ∀ (y : Y), ↑(g y) ≤ (∫⁻ (y_1 : X), K y_1 y * f y_1 ∂m) ^ 2
  set r : Y → ℝ≥0∞ := fun y => (NNReal.sqrt (g y) : ℝ≥0) with hr
  have hm : Measurable r := (NNReal.continuous_sqrt.measurable.comp g.measurable).coe_nnreal_ennreal
  have h2 : ∀ y, r y ^ 2 = g y := fun y => by simp only [hr]; norm_cast; /-> y : Y  ⊢ NNReal.sqrt (g y) ^ 2 = g y -/ simp
  have h3 : ∫⁻ y, g y ∂n ≤ ∫⁻ x, f x * ∫⁻ y, K x y * r y ∂n ∂m := by
    rw [adjoint m n hK hf hm]
    --> ⊢ ∫⁻ (y : Y), ↑(g y) ∂n ≤ ∫⁻ (y : Y), r y * ∫⁻ (x : X), K x y * f x ∂m ∂n
    refine lintegral_mono fun y => ?_
    --> y : Y  ⊢ ↑(g y) ≤ r y * ∫⁻ (x : X), K x y * f x ∂m
    rw [← h2, sq]; gcongr
    --> ⊢ r y ≤ ∫⁻ (x : X), K x y * f x ∂m
    exact (ENNReal.pow_le_pow_left_iff two_ne_zero).1 ((h2 y).trans_le (hg y))
  have h4 := (pow_le_pow_left' h3 2).trans (cauchy m hf (Measurable.lintegral_prod_right (by fun_prop)))
  --> h4 : (∫⁻ (y : Y), ↑(g y) ∂n) ^ 2 ≤ (∫⁻ (x : X), f x ^ 2 ∂m) * ∫⁻ (x : X), (∫⁻ (y : Y), K x y * r y ∂n) ^ 2 ∂m
  have h5 := h r hm
  --> h5 : ∫⁻ (x : X), (∫⁻ (y : Y), K x y * r y ∂n) ^ 2 ∂m ≤ C * ∫⁻ (y : Y), r y ^ 2 ∂n
  simp only [h2] at h5
  --> h5 : ∫⁻ (x : X), (∫⁻ (y : Y), K x y * r y ∂n) ^ 2 ∂m ≤ C * ∫⁻ (y : Y), ↑(g y) ∂n
  refine hbig.not_ge ((ENNReal.mul_le_mul_iff_left (ne_bot_of_gt hbig) hfin.ne).1 ?_)
  --> ⊢ (∫⁻ (x : Y), ↑(g x) ∂n) * ∫⁻ (x : Y), ↑(g x) ∂n ≤ (C * ∫⁻ (y : X), f y ^ 2 ∂m) * ∫⁻ (x : Y), ↑(g x) ∂n
  rw [← sq]
  --> ⊢ (∫⁻ (x : Y), ↑(g x) ∂n) ^ 2 ≤ (C * ∫⁻ (y : X), f y ^ 2 ∂m) * ∫⁻ (x : Y), ↑(g x) ∂n
  exact h4.trans ((mul_le_mul_right h5 _).trans_eq (by ring))

lemma expand {K : X → Y → ℝ≥0∞} (m : Measure X) (n : Measure Y) [SFinite m] [SFinite n]
    (hK : Measurable (Function.uncurry K)) {f} (hf : Measurable f) :
    ∫⁻ x, (∫⁻ y, K x y * f y ∂n) ^ 2 ∂m
      = ∫⁻ p : Y × Y, (∫⁻ x, K x p.1 * K x p.2 ∂m) * (f p.1 * f p.2) ∂n.prod n := by
  calc _ = ∫⁻ x, ∫⁻ p : Y × Y, (K x p.1 * f p.1) * (K x p.2 * f p.2) ∂n.prod n ∂m :=
        lintegral_congr fun x => by
          --> x : X
          --> ⊢ (∫⁻ (y : Y), K x y * f y ∂n) ^ 2 = ∫⁻ (p : Y × Y), K x p.1 * f p.1 * (K x p.2 * f p.2) ∂n.prod n
          rw [sq, ← lintegral_prod_mul (by fun_prop) (by fun_prop)]
    _ = ∫⁻ p : Y × Y, ∫⁻ x, (K x p.1 * f p.1) * (K x p.2 * f p.2) ∂m ∂n.prod n :=
        lintegral_lintegral_swap (by fun_prop)
    _ = _ := lintegral_congr fun y => by
        --> y : Y × Y
        --> ⊢ ∫⁻ (x : X), K x y.1 * f y.1 * (K x y.2 * f y.2) ∂m = (∫⁻ (x : X), K x y.1 * K x y.2 ∂m) * (f y.1 * f y.2)
        rw [← lintegral_mul_const _ (by fun_prop)]; /-> ⊢ ∫⁻ (x : X), K x y.1 * f y.1 * (K x y.2 * f y.2) ∂m = ∫⁻ (a : X), K a y.1 * K a y.2 * (f y.1 * f y.2) ∂m -/ exact lintegral_congr fun x => by ring

lemma two_mul_le (a b : ℝ≥0∞) : 2 * (a * b) ≤ a ^ 2 + b ^ 2 := by
  cases a; /-> ⊢ 2 * (∞ * b) ≤ ∞ ^ 2 + b ^ 2 -/ · simp
  --> x✝ : ℝ≥0  ⊢ 2 * (↑x✝ * b) ≤ ↑x✝ ^ 2 + b ^ 2
  cases b; /-> ⊢ 2 * (↑x✝ * ∞) ≤ ↑x✝ ^ 2 + ∞ ^ 2 -/ · simp
  --> ⊢ 2 * (↑x✝¹ * ↑x✝) ≤ ↑x✝¹ ^ 2 + ↑x✝ ^ 2
  norm_cast; rw [← mul_assoc]; /-> ⊢ 2 * x✝¹ * x✝ ≤ x✝¹ ^ 2 + x✝ ^ 2 -/ exact two_mul_le_add_sq _ _

lemma schur {E : Y → Y → ℝ≥0∞} (n : Measure Y) [SFinite n] (hE : Measurable (Function.uncurry E))
    (hs : ∀ y z, E y z = E z y) {e} (he : ∀ y, ∫⁻ z, E y z ∂n ≤ e) {f} (hf : Measurable f) :
    ∫⁻ p : Y × Y, E p.1 p.2 * (f p.1 * f p.2) ∂n.prod n ≤ e * ∫⁻ y, f y ^ 2 ∂n := by
  have h1 : ∫⁻ p : Y × Y, E p.1 p.2 * f p.1 ^ 2 ∂n.prod n ≤ e * ∫⁻ y, f y ^ 2 ∂n := by
    rw [lintegral_prod _ (by fun_prop), ← lintegral_const_mul _ (by fun_prop)]
    --> ⊢ ∫⁻ (x : Y), ∫⁻ (y : Y), E (x, y).1 (x, y).2 * f (x, y).1 ^ 2 ∂n ∂n ≤ ∫⁻ (a : Y), e * f a ^ 2 ∂n
    refine lintegral_mono fun y => ?_
    --> y : Y  ⊢ ∫⁻ (y_1 : Y), E (y, y_1).1 (y, y_1).2 * f (y, y_1).1 ^ 2 ∂n ≤ e * f y ^ 2
    dsimp only
    --> ⊢ ∫⁻ (y_1 : Y), E y y_1 * f y ^ 2 ∂n ≤ e * f y ^ 2
    rw [lintegral_mul_const _ (by fun_prop)]; gcongr; /-> ⊢ ∫⁻ (a : Y), E y a ∂n ≤ e -/ exact he y
  have h2 : ∫⁻ p : Y × Y, E p.1 p.2 * f p.2 ^ 2 ∂n.prod n ≤ e * ∫⁻ y, f y ^ 2 ∂n := by
    rw [← lintegral_prod_swap]; refine le_trans (le_of_eq (lintegral_congr fun p => ?_)) h1
    --> p : Y × Y  ⊢ E p.swap.1 p.swap.2 * f p.swap.2 ^ 2 = E p.1 p.2 * f p.1 ^ 2
    simp [hs p.1]
  refine (ENNReal.mul_le_mul_iff_right (a := 2) (by simp) (by simp)).1 ?_
  --> ⊢ 2 * ∫⁻ (p : Y × Y), E p.1 p.2 * (f p.1 * f p.2) ∂n.prod n ≤ 2 * (e * ∫⁻ (y : Y), f y ^ 2 ∂n)
  rw [← lintegral_const_mul _ (by fun_prop), two_mul (e * _)]
  --> ⊢ ∫⁻ (a : Y × Y), 2 * (E a.1 a.2 * (f a.1 * f a.2)) ∂n.prod n ≤ e * ∫⁻ (y : Y), f y ^ 2 ∂n + e * ∫⁻ (y : Y), f y ^ 2 ∂n
  refine le_trans ?_ (add_le_add h1 h2)
  --> ⊢ … ≤ ∫⁻ (p : Y × Y), E p.1 p.2 * f p.1 ^ 2 ∂n.prod n + ∫⁻ (p : Y × Y), E p.1 p.2 * f p.2 ^ 2 ∂n.prod n
  rw [← lintegral_add_left (by fun_prop)]
  --> ⊢ … ≤ ∫⁻ (a : Y × Y), E a.1 a.2 * f a.1 ^ 2 + E a.1 a.2 * f a.2 ^ 2 ∂n.prod n
  refine lintegral_mono fun p => ?_
  --> p : Y × Y  ⊢ 2 * (E p.1 p.2 * (f p.1 * f p.2)) ≤ E p.1 p.2 * f p.1 ^ 2 + E p.1 p.2 * f p.2 ^ 2
  rw [← mul_add, mul_left_comm]; gcongr; /-> ⊢ 2 * (f p.1 * f p.2) ≤ f p.1 ^ 2 + f p.2 ^ 2 -/ exact two_mul_le _ _

lemma OpLe.replace {K : X → Y → ℝ≥0∞} {L : Z → Y → ℝ≥0∞} {E : Y → Y → ℝ≥0∞} {m n l C e}
    [SFinite m] [SFinite n] [SFinite l] (h : OpLe K m n C)
    (hK : Measurable (Function.uncurry K)) (hL : Measurable (Function.uncurry L))
    (hE : Measurable (Function.uncurry E)) (hs : ∀ y z, E y z = E z y) (he : ∀ y, ∫⁻ z, E y z ∂n ≤ e)
    {P : Y → Prop} (hP : ∀ᵐ y ∂n, P y)
    (hle : ∀ y z, P y → P z → ∫⁻ x, L x y * L x z ∂l ≤ ∫⁻ x, K x y * K x z ∂m + E y z) :
    OpLe L l n (C + e) := by
  intro f hf
  --> f : Y → ℝ≥0∞;  hf : Measurable f
  --> ⊢ ∫⁻ (x : Z), (∫⁻ (y : Y), L x y * f y ∂n) ^ 2 ∂l ≤ (C + e) * ∫⁻ (y : Y), f y ^ 2 ∂n
  rw [add_mul]
  --> ⊢ ∫⁻ (x : Z), (∫⁻ (y : Y), L x y * f y ∂n) ^ 2 ∂l ≤ C * ∫⁻ (y : Y), f y ^ 2 ∂n + e * ∫⁻ (y : Y), f y ^ 2 ∂n
  refine le_trans ?_ (add_le_add (h f hf) (schur n hE hs he hf))
  --> ⊢ … ≤ ∫⁻ (x : X), (∫⁻ (y : Y), K x y * f y ∂n) ^ 2 ∂m + ∫⁻ (p : Y × Y), E p.1 p.2 * (f p.1 * f p.2) ∂n.prod n
  rw [expand _ _ hK hf, expand _ _ hL hf, ← lintegral_add_right _ (by fun_prop)]
  --> ⊢ ∫⁻ (p : Y × Y), (∫⁻ (x : Z), L x p.1 * L x p.2 ∂l) * (f p.1 * f p.2) ∂n.prod n ≤ ∫⁻ (a : Y × Y), (∫⁻ (x : X), K x a.1 * K x a.2 ∂m) * (f a.1 * f a.2) + E a.1 a.2 * (f a.1 * f a.2) ∂n.prod n
  refine lintegral_mono_ae ?_
  --> ⊢ ∀ᵐ (a : Y × Y) ∂n.prod n, (∫⁻ (x : Z), L x a.1 * L x a.2 ∂l) * (f a.1 * f a.2) ≤ …
  filter_upwards [Measure.quasiMeasurePreserving_fst.ae hP, Measure.quasiMeasurePreserving_snd.ae hP] with p h1 h2
  --> p : Y × Y;  h1 : P p.1;  h2 : P p.2
  --> ⊢ (∫⁻ (x : Z), L x p.1 * L x p.2 ∂l) * (f p.1 * f p.2) ≤ (∫⁻ (x : X), K x p.1 * K x p.2 ∂m) * (f p.1 * f p.2) + E p.1 p.2 * (f p.1 * f p.2)
  rw [← add_mul]; gcongr; /-> ⊢ ∫⁻ (x : Z), L x p.1 * L x p.2 ∂l ≤ ∫⁻ (x : X), K x p.1 * K x p.2 ∂m + E p.1 p.2 -/ exact hle _ _ h1 h2

/-- If two measures integrate products of two kernels almost equally, the operators have almost equal norms. -/
lemma OpLe.transfer {S E : ℝ → ℝ → ℝ≥0∞} {a : X → ℝ} {b : Y → ℝ} {m n C e} [SigmaFinite m] [SigmaFinite n]
    (h : OpLe (fun x y => S (a x) (a y)) m m C) (ha : Measurable a) (hb : Measurable b)
    (hS : Measurable (Function.uncurry S)) (hE : Measurable (Function.uncurry E))
    (sS : ∀ y z, S y z = S z y) (sE : ∀ y z, E y z = E z y)
    (em : ∀ s, ∫⁻ x, E s (a x) ∂m ≤ e) (en : ∀ s, ∫⁻ y, E s (b y) ∂n ≤ e)
    {P : ℝ → Prop} (Pm : ∀ᵐ x ∂m, P (a x)) (Pn : ∀ᵐ y ∂n, P (b y))
    (hle : ∀ s t, P s → P t → ∫⁻ y, S (b y) s * S (b y) t ∂n ≤ ∫⁻ x, S (a x) s * S (a x) t ∂m + E s t) :
    OpLe (fun x y => S (b x) (b y)) n n (C + e + e) := by
  have h1 : OpLe (fun y x => S (b y) (a x)) n m (C + e) :=
    h.replace (E := fun x y => E (a x) (a y)) (by fun_prop) (by fun_prop) (by fun_prop) (fun _ _ => sE _ _)
      (fun _ => em _) Pm fun _ _ => hle _ _
  have h2 : OpLe (fun x y => S (a x) (b y)) m n (C + e) := by
    simpa only [sS (b _)] using h1.swap (by fun_prop)
  exact h2.replace (E := fun x y => E (b x) (b y)) (by fun_prop) (by fun_prop) (by fun_prop) (fun _ _ => sE _ _)
      (fun _ => en _) Pn fun _ _ => hle _ _

end Operator

/-! ### Infinite matrices -/

section Matrix
variable {w : ℕ → ℝ} {k : ℕ → ℕ → ℝ}

noncomputable abbrev weighted (w : ℕ → ℝ) : Measure ℕ := Measure.count.withDensity fun j => ENNReal.ofReal (w j)

lemma lintegral_weighted (w : ℕ → ℝ) (f : ℕ → ℝ≥0∞) : ∫⁻ j, f j ∂weighted w = ∑' j, ENNReal.ofReal (w j) * f j := by
  rw [lintegral_withDensity_eq_lintegral_mul _ .of_discrete .of_discrete, lintegral_count]; /-> ⊢ ∑' (a : ℕ), ((fun j => ENNReal.ofReal (w j)) * f) a = ∑' (j : ℕ), ENNReal.ofReal (w j) * f j -/ rfl

lemma lintegral_of_hasSum (hw : ∀ i, 0 < w i) {f : ℕ → ℝ} (hf : ∀ i, 0 ≤ f i) {s} (h : HasSum (fun j => w j * f j) s) :
    ∫⁻ j, ENNReal.ofReal (f j) ∂weighted w = ENNReal.ofReal s := by
  rw [lintegral_weighted, ← h.tsum_eq, ENNReal.ofReal_tsum_of_nonneg (fun i => mul_nonneg (hw i).le (hf i)) h.summable]
  --> ⊢ ∑' (j : ℕ), ENNReal.ofReal (w j) * ENNReal.ofReal (f j) = ∑' (n : ℕ), ENNReal.ofReal (w n * f n)
  simp only [ENNReal.ofReal_mul (hw _).le]

lemma opLe_of_forms (hw : ∀ i, 0 < w i) (hk : ∀ i j, 0 < k i j) (sk : ∀ i j, k i j = k j i) {L : ℝ} (hL : 0 < L) (N : ℕ)
    (h : ∀ n ≥ N, ∀ f : ℕ → ℝ, ∑ i ∈ range n, ∑ j ∈ range n, w i * w j * k i j * (f i * f j) ≤ L * ∑ i ∈ range n, w i * f i ^ 2) :
    OpLe (fun i j => ENNReal.ofReal (k i j)) (weighted w) (weighted w) (ENNReal.ofReal (L ^ 2)) := by
  have fin : ∀ n ≥ N, ∀ f : ℕ → ℝ, ∑ i ∈ range n, w i * (∑ j ∈ range n, w j * (k i j * f j)) ^ 2
      ≤ L ^ 2 * ∑ i ∈ range n, w i * f i ^ 2 := by
    intro n hn f
    --> n : ℕ;  hn : n ≥ N;  f : ℕ → ℝ
    set g := fun i => ∑ j ∈ range n, w j * (k i j * f j) with hg
    have h1 := h n hn fun i => √(g i ^ 2 + (L * f i) ^ 2)
    --> h1 : ∑ i ∈ range n, ∑ j ∈ range n, w i * w j * k i j * (√(g i ^ 2 + (L * f i) ^ 2) * √(g j ^ 2 + (L * f j) ^ 2)) ≤ L * ∑ i ∈ range n, w i * √(g i ^ 2 + (L * f i) ^ 2) ^ 2
    have e1 : ∑ i ∈ range n, ∑ j ∈ range n, w i * w j * k i j * (g i * (L * f j)) = L * ∑ i ∈ range n, w i * g i ^ 2 := by
      rw [mul_sum]; refine sum_congr rfl fun i _ => ?_
      --> i : ℕ;  x✝ : i ∈ range n
      --> ⊢ ∑ j ∈ range n, w i * w j * k i j * (g i * (L * f j)) = L * (w i * g i ^ 2)
      rw [show L * (w i * g i ^ 2) = L * w i * g i * ∑ j ∈ range n, w j * (k i j * f j) by simp only [hg]; ring, mul_sum]
      --> ⊢ … = ∑ i_1 ∈ range n, L * w i * g i * (w i_1 * (k i i_1 * f i_1))
      exact sum_congr rfl fun j _ => by ring
    have e2 : ∑ i ∈ range n, ∑ j ∈ range n, w i * w j * k i j * (g j * (L * f i)) = L * ∑ i ∈ range n, w i * g i ^ 2 := by
      rw [← e1, sum_comm]; /-> ⊢ ∑ y ∈ range n, ∑ x ∈ range n, w x * w y * k x y * (g y * (L * f x)) = ∑ i ∈ range n, ∑ j ∈ range n, w i * w j * k i j * (g i * (L * f j)) -/ exact sum_congr rfl fun i _ => sum_congr rfl fun j _ => by rw [sk]; /-> i : ℕ;  x✝¹ : i ∈ range n;  j : ℕ;  x✝ : j ∈ range n  ⊢ w j * w i * k i j * (g i * (L * f j)) = w i * w j * k i j * (g i * (L * f j)) -/ ring
    have e3 : ∑ i ∈ range n, w i * √(g i ^ 2 + (L * f i) ^ 2) ^ 2 = ∑ i ∈ range n, w i * g i ^ 2 + L ^ 2 * ∑ i ∈ range n, w i * f i ^ 2 := by
      rw [mul_sum, ← sum_add_distrib]; /-> ⊢ ∑ i ∈ range n, w i * √(g i ^ 2 + (L * f i) ^ 2) ^ 2 = ∑ x ∈ range n, (w x * g x ^ 2 + L ^ 2 * (w x * f x ^ 2)) -/ exact sum_congr rfl fun i _ => by rw [Real.sq_sqrt (by positivity)]; /-> i : ℕ;  x✝ : i ∈ range n  ⊢ w i * (g i ^ 2 + (L * f i) ^ 2) = w i * g i ^ 2 + L ^ 2 * (w i * f i ^ 2) -/ ring
    have h2 : L * ∑ i ∈ range n, w i * g i ^ 2 + L * ∑ i ∈ range n, w i * g i ^ 2
        ≤ L * (∑ i ∈ range n, w i * g i ^ 2 + L ^ 2 * ∑ i ∈ range n, w i * f i ^ 2) := by
      rw [← e3]; refine le_trans ?_ h1
      --> ⊢ … ≤ ∑ i ∈ range n, ∑ j ∈ range n, w i * w j * k i j * (√(g i ^ 2 + (L * f i) ^ 2) * √(g j ^ 2 + (L * f j) ^ 2))
      nth_rw 1 [← e1]; rw [← e2]
      --> ⊢ ∑ i ∈ range n, ∑ j ∈ range n, w i * w j * k i j * (g i * (L * f j)) + ∑ i ∈ range n, ∑ j ∈ range n, w i * w j * k i j * (g j * (L * f i)) ≤ …
      simp only [← sum_add_distrib, ← mul_add]
      --> ⊢ ∑ x ∈ range n, ∑ x_1 ∈ range n, w x * w x_1 * k x x_1 * (g x * (L * f x_1) + g x_1 * (L * f x)) ≤ …
      refine sum_le_sum fun i _ => sum_le_sum fun j _ => mul_le_mul_of_nonneg_left ?_ (mul_pos (mul_pos (hw i) (hw j)) (hk i j)).le
      --> i : ℕ;  x✝¹ : i ∈ range n;  j : ℕ;  x✝ : j ∈ range n
      --> ⊢ g i * (L * f j) + g j * (L * f i) ≤ √(g i ^ 2 + (L * f i) ^ 2) * √(g j ^ 2 + (L * f j) ^ 2)
      rw [← Real.sqrt_mul (by positivity)]
      --> ⊢ g i * (L * f j) + g j * (L * f i) ≤ √((g i ^ 2 + (L * f i) ^ 2) * (g j ^ 2 + (L * f j) ^ 2))
      exact Real.le_sqrt_of_sq_le (by nlinarith [sq_nonneg (g i * g j - L * f i * (L * f j))])
    exact le_of_mul_le_mul_left (a := L) (by linarith) hL
  intro f _
  --> f : ℕ → ℝ≥0∞;  a✝ : Measurable f
  --> ⊢ ∫⁻ (x : ℕ), (∫⁻ (y : ℕ), (fun i j => ENNReal.ofReal (k i j)) x y * f y ∂weighted w) ^ 2 ∂weighted w ≤ ENNReal.ofReal (L ^ 2) * ∫⁻ (y : ℕ), f y ^ 2 ∂weighted w
  simp only [lintegral_weighted]
  --> ⊢ ∑' (j : ℕ), ENNReal.ofReal (w j) * (∑' (j_1 : ℕ), ENNReal.ofReal (w j_1) * (ENNReal.ofReal (k j j_1) * f j_1)) ^ 2 ≤ ENNReal.ofReal (L ^ 2) * ∑' (j : ℕ), ENNReal.ofReal (w j) * f j ^ 2
  by_cases hf : ∃ j, f j = ∞
  --> hf : ∃ j, f j = ∞
  · obtain ⟨j, hj⟩ := hf
    --> j : ℕ;  hj : f j = ∞
    rw [ENNReal.tsum_eq_top_of_eq_top (f := fun j => ENNReal.ofReal (w j) * f j ^ 2) ⟨j, by simp [hj, hw]⟩,
      ENNReal.mul_top (by simp [hL.ne'])]
    --> ⊢ ∑' (j : ℕ), ENNReal.ofReal (w j) * (∑' (j_1 : ℕ), ENNReal.ofReal (w j_1) * (ENNReal.ofReal (k j j_1) * f j_1)) ^ 2 ≤ ∞
    exact le_top
  --> hf : ¬∃ j, f j = ∞
  obtain ⟨g, hg, rfl⟩ : ∃ g : ℕ → ℝ, (∀ i, 0 ≤ g i) ∧ f = fun i => ENNReal.ofReal (g i) :=
    ⟨fun i => (f i).toReal, by simp, funext fun i => (ENNReal.ofReal_toReal fun h => hf ⟨i, h⟩).symm⟩
  --> ⊢ ∑' (j : ℕ), ENNReal.ofReal (w j) * (∑' (j_1 : ℕ), ENNReal.ofReal (w j_1) * (ENNReal.ofReal (k j j_1) * (fun i => ENNReal.ofReal (g i)) j_1)) ^ 2 ≤ ENNReal.ofReal (L ^ 2) * ∑' (j : ℕ), ENNReal.ofReal (w j) * (fun i => ENNReal.ofReal (g i)) j ^ 2
  refine ENNReal.tsum_le_of_sum_range_le fun I => ?_
  --> I : ℕ
  --> ⊢ ∑ i ∈ range I, ENNReal.ofReal (w i) * (∑' (j : ℕ), ENNReal.ofReal (w j) * (ENNReal.ofReal (k i j) * (fun i => ENNReal.ofReal (g i)) j)) ^ 2 ≤ …
  refine le_of_tendsto (tendsto_finsetSum _ fun i _ => ENNReal.Tendsto.const_mul
    (ENNReal.Tendsto.pow (ENNReal.tendsto_nat_tsum _)) (.inr ENNReal.ofReal_ne_top)) ?_
  --> ⊢ ∀ᶠ (c : ℕ) in atTop, ∑ c_1 ∈ range I, ENNReal.ofReal (w c_1) * (∑ i ∈ range c, ENNReal.ofReal (w i) * (ENNReal.ofReal (k c_1 i) * (fun i => ENNReal.ofReal (g i)) i)) ^ 2 ≤ …
  filter_upwards [eventually_ge_atTop N, eventually_ge_atTop I] with n hn hI
  --> n : ℕ;  hn : N ≤ n;  hI : I ≤ n
  --> ⊢ ∑ c ∈ range I, ENNReal.ofReal (w c) * (∑ i ∈ range n, ENNReal.ofReal (w i) * (ENNReal.ofReal (k c i) * ENNReal.ofReal (g i))) ^ 2 ≤ ENNReal.ofReal (L ^ 2) * ∑' (j : ℕ), ENNReal.ofReal (w j) * ENNReal.ofReal (g j) ^ 2
  refine (sum_le_sum_of_subset (range_mono hI)).trans (le_trans ?_ (mul_le_mul_right (ENNReal.sum_le_tsum (range n)) _))
  --> ⊢ ∑ x ∈ range n, ENNReal.ofReal (w x) * (∑ i ∈ range n, ENNReal.ofReal (w i) * (ENNReal.ofReal (k x i) * ENNReal.ofReal (g i))) ^ 2 ≤ ENNReal.ofReal (L ^ 2) * ∑ x ∈ range n, ENNReal.ofReal (w x) * ENNReal.ofReal (g x) ^ 2
  have w0 := fun i => (hw i).le
  --> w0 : ∀ (i : ℕ), 0 ≤ w i
  have k0 := fun i j => (hk i j).le
  --> k0 : ∀ (i j : ℕ), 0 ≤ k i j
  have t0 := fun i j => mul_nonneg (w0 j) (mul_nonneg (k0 i j) (hg j))
  --> t0 : ∀ (i j : ℕ), 0 ≤ w j * (k i j * g j)
  refine le_of_eq_of_le ?_ ((ENNReal.ofReal_le_ofReal (fin n hn g)).trans_eq ?_)
  --> ⊢ … = ENNReal.ofReal (∑ i ∈ range n, w i * (∑ j ∈ range n, w j * (k i j * g j)) ^ 2)
  · rw [ENNReal.ofReal_sum_of_nonneg fun i _ => mul_nonneg (w0 i) (sq_nonneg _)]
    --> ⊢ … = ∑ i ∈ range n, ENNReal.ofReal (w i * …)
    refine sum_congr rfl fun i _ => ?_
    --> i : ℕ;  x✝ : i ∈ range n
    --> ⊢ ENNReal.ofReal (w i) * (∑ i_1 ∈ range n, ENNReal.ofReal (w i_1) * (ENNReal.ofReal (k i i_1) * ENNReal.ofReal (g i_1))) ^ 2 = …
    rw [ENNReal.ofReal_mul (w0 i), ENNReal.ofReal_pow (sum_nonneg fun j _ => t0 i j), ENNReal.ofReal_sum_of_nonneg fun j _ => t0 i j]
    --> ⊢ … = ENNReal.ofReal (w i) * (∑ i_1 ∈ range n, ENNReal.ofReal (w i_1 * (k i i_1 * g i_1))) ^ 2
    simp only [ENNReal.ofReal_mul (w0 _), ENNReal.ofReal_mul (k0 _ _)]
  --> ⊢ ENNReal.ofReal (L ^ 2 * ∑ i ∈ range n, w i * g i ^ 2) = …
  · rw [ENNReal.ofReal_mul (sq_nonneg L), ENNReal.ofReal_sum_of_nonneg fun i _ => mul_nonneg (w0 i) (sq_nonneg _)]
    --> ⊢ ENNReal.ofReal (L ^ 2) * ∑ i ∈ range n, ENNReal.ofReal (w i * g i ^ 2) = …
    simp only [ENNReal.ofReal_mul (w0 _), ENNReal.ofReal_pow (hg _)]

/-- A supersolution `p` on the rows from `N` on reduces the infinite matrix to a finite one. -/
lemma opLe_of_tail (hw : ∀ i, 0 < w i) (hk : ∀ i j, 0 < k i j) (sk : ∀ i j, k i j = k j i) {L : ℝ} (hL : 0 < L) (N : ℕ)
    {p g : ℕ → ℝ} (hp : ∀ i, 0 < p i)
    (hg : ∀ i, HasSum (fun j => w (N + j) * (k i (N + j) * p (N + j))) (g i))
    (far : ∀ i, ∑ j ∈ range N, w j * (k (N + i) j * p j) + g (N + i) ≤ L * p (N + i))
    (near : ∀ f : ℕ → ℝ, ∑ i ∈ range N, ∑ j ∈ range N, w i * w j * k i j * (f i * f j)
      + ∑ i ∈ range N, w i * f i ^ 2 / p i * g i ≤ L * ∑ i ∈ range N, w i * f i ^ 2) :
    OpLe (fun i j => ENNReal.ofReal (k i j)) (weighted w) (weighted w) (ENNReal.ofReal (L ^ 2)) := by
  refine opLe_of_forms hw hk sk hL N fun n hn f => ?_
  --> n : ℕ;  hn : n ≥ N;  f : ℕ → ℝ
  --> ⊢ ∑ i ∈ range n, ∑ j ∈ range n, w i * w j * k i j * (f i * f j) ≤ L * ∑ i ∈ range n, w i * f i ^ 2
  obtain ⟨n, rfl⟩ := Nat.exists_eq_add_of_le hn
  --> hn : N + n ≥ N
  --> ⊢ ∑ i ∈ range (N + n), ∑ j ∈ range (N + n), w i * w j * k i j * (f i * f j) ≤ L * ∑ i ∈ range (N + n), w i * f i ^ 2
  set A := fun i j => w i * w j * k i j * (f i * f j) with hA
  set B := fun i j => w i * f i ^ 2 / p i * (w j * (k i j * p j)) with hB
  have key : ∀ i j, A i j + A j i ≤ B i j + B j i := fun i j => by
    --> i j : ℕ  ⊢ A i j + A j i ≤ B i j + B j i
    have := hw i; have := hw j; have := hp i; have := hp j; have := hk i j
    --> this✝³ : 0 < w i;  this✝² : 0 < w j;  this✝¹ : 0 < p i;  this✝ : 0 < p j;  this : 0 < k i j
    have e : B i j + B j i - (A i j + A j i) = w i * w j * k i j * (f i * p j - f j * p i) ^ 2 / (p i * p j) := by
      simp only [hA, hB, sk j i]; field_simp; /-> ⊢ f i ^ 2 * p j ^ 2 + p i ^ 2 * f j ^ 2 - f i * p i * p j * f j * (1 + 1) = (f i * p j - p i * f j) ^ 2 -/ ring
    exact sub_nonneg.1 (by rw [e]; /-> ⊢ 0 ≤ w i * w j * k i j * (f i * p j - f j * p i) ^ 2 / (p i * p j) -/ positivity)
  have c0 : ∀ i, 0 ≤ w i * f i ^ 2 / p i := fun i => by have := hw i; have := hp i; /-> i : ℕ;  this✝ : 0 < w i;  this : 0 < p i  ⊢ 0 ≤ w i * f i ^ 2 / p i -/ positivity
  have row : ∀ i, ∑ j ∈ range n, B i (N + j) ≤ w i * f i ^ 2 / p i * g i := fun i => by
    --> i : ℕ  ⊢ ∑ j ∈ range n, B i (N + j) ≤ w i * f i ^ 2 / p i * g i
    simp only [hB]; rw [← mul_sum]
    --> ⊢ w i * f i ^ 2 / p i * ∑ i_1 ∈ range n, w (N + i_1) * (k i (N + i_1) * p (N + i_1)) ≤ w i * f i ^ 2 / p i * g i
    exact mul_le_mul_of_nonneg_left (sum_le_hasSum _ (fun j _ => (mul_pos (hw _) (mul_pos (hk _ _) (hp _))).le) (hg i)) (c0 i)
  have h1 := sum_le_sum (s := range N) fun i _ => sum_le_sum (s := range n) fun j _ => key i (N + j)
  --> h1 : ∑ i ∈ range N, ∑ i_1 ∈ range n, (A i (N + i_1) + A (N + i_1) i) ≤ ∑ i ∈ range N, ∑ i_1 ∈ range n, (B i (N + i_1) + B (N + i_1) i)
  have h2 := sum_le_sum (s := range n) fun i _ => sum_le_sum (s := range n) fun j _ => key (N + i) (N + j)
  --> h2 : ∑ i ∈ range n, ∑ i_1 ∈ range n, (A (N + i) (N + i_1) + A (N + i_1) (N + i)) ≤ ∑ i ∈ range n, ∑ i_1 ∈ range n, (B (N + i) (N + i_1) + B (N + i_1) (N + i))
  have h3 := sum_le_sum (s := range N) fun i _ => row i
  --> h3 : ∑ i ∈ range N, ∑ j ∈ range n, B i (N + j) ≤ ∑ i ∈ range N, w i * f i ^ 2 / p i * g i
  have h4 : ∑ i ∈ range n, (∑ j ∈ range N, B (N + i) j + ∑ j ∈ range n, B (N + i) (N + j))
      ≤ L * ∑ i ∈ range n, w (N + i) * f (N + i) ^ 2 := by
    rw [mul_sum]; refine sum_le_sum fun i _ => (add_le_add le_rfl (row _)).trans ?_
    --> i : ℕ;  x✝ : i ∈ range n
    --> ⊢ ∑ j ∈ range N, B (N + i) j + w (N + i) * f (N + i) ^ 2 / p (N + i) * g (N + i) ≤ L * (w (N + i) * f (N + i) ^ 2)
    simp only [hB]; rw [← mul_sum, ← mul_add]
    --> ⊢ … * (∑ i_1 ∈ range N, w i_1 * (k (N + i) i_1 * p i_1) + g (N + i)) ≤ L * (w (N + i) * f (N + i) ^ 2)
    refine (mul_le_mul_of_nonneg_left (far i) (c0 _)).trans_eq ?_
    --> ⊢ w (N + i) * f (N + i) ^ 2 / p (N + i) * (L * p (N + i)) = L * (w (N + i) * f (N + i) ^ 2)
    have := hp (N + i); /-> this : 0 < p (N + i) -/ field_simp
  have h5 : ∑ i ∈ range N, ∑ j ∈ range N, A i j + _ ≤ _ := near f
  --> h5 : ∑ i ∈ range N, ∑ j ∈ range N, A i j + ∑ i ∈ range N, w i * f i ^ 2 / p i * g i ≤ L * ∑ i ∈ range N, w i * f i ^ 2
  change ∑ i ∈ range (N + n), ∑ j ∈ range (N + n), A i j ≤ _
  --> ⊢ ∑ i ∈ range (N + n), ∑ j ∈ range (N + n), A i j ≤ L * ∑ i ∈ range (N + n), w i * f i ^ 2
  clear_value A B
  simp only [sum_range_add, sum_add_distrib] at h1 h2 h4 ⊢
  --> h1 : ∑ x ∈ range N, ∑ x_1 ∈ range n, A x (N + x_1) + ∑ x ∈ range N, ∑ x_1 ∈ range n, A (N + x_1) x ≤ ∑ x ∈ range N, ∑ x_1 ∈ range n, B x (N + x_1) + ∑ x ∈ range N, ∑ x_1 ∈ range n, B (N + x_1) x
  --> h2 : ∑ x ∈ range n, ∑ x_1 ∈ range n, A (N + x) (N + x_1) + ∑ x ∈ range n, ∑ x_1 ∈ range n, A (N + x_1) (N + x) ≤ ∑ x ∈ range n, ∑ x_1 ∈ range n, B (N + x) (N + x_1) + ∑ x ∈ range n, ∑ x_1 ∈ range n, B (N + x_1) (N + x)
  --> h4 : ∑ x ∈ range n, ∑ j ∈ range N, B (N + x) j + ∑ x ∈ range n, ∑ j ∈ range n, B (N + x) (N + j) ≤ …
  --> ⊢ ∑ x ∈ range N, ∑ j ∈ range N, A x j + ∑ x ∈ range n, ∑ j ∈ range N, A (N + x) j + (∑ x ∈ range N, ∑ x_1 ∈ range n, A x (N + x_1) + ∑ x ∈ range n, ∑ x_1 ∈ range n, A (N + x) (N + x_1)) ≤ L * (∑ i ∈ range N, w i * f i ^ 2 + ∑ x ∈ range n, w (N + x) * f (N + x) ^ 2)
  rw [sum_comm (f := fun i j => A (N + j) i), sum_comm (f := fun i j => B (N + j) i)] at h1
  --> h1 : … + ∑ y ∈ range n, ∑ x ∈ range N, A (N + y) x ≤ … + ∑ y ∈ range n, ∑ x ∈ range N, B (N + y) x
  rw [sum_comm (f := fun i j => A (N + j) (N + i)), sum_comm (f := fun i j => B (N + j) (N + i))] at h2
  --> h2 : … + ∑ y ∈ range n, ∑ x ∈ range n, A (N + y) (N + x) ≤ … + ∑ y ∈ range n, ∑ x ∈ range n, B (N + y) (N + x)
  linarith

/-- The Rayleigh quotient of the vector that is `v` before `N`, and `z * p` from there on. -/
lemma rayleigh (hw : ∀ i, 0 < w i) (hk : ∀ i j, 0 < k i j) (sk : ∀ i j, k i j = k j i) {L l z M : ℝ} (hL : 0 < L) (N : ℕ)
    {p g v : ℕ → ℝ} (hp : ∀ i, 0 < p i) (hv : ∀ i < N, 0 < v i) (hz : 0 ≤ z)
    (hg : ∀ i, HasSum (fun j => w (N + j) * (k i (N + j) * p (N + j))) (g i))
    (hM : HasSum (fun j => w (N + j) * p (N + j) ^ 2) M)
    (far : ∀ i, l * p (N + i) ≤ ∑ j ∈ range N, w j * (k (N + i) j * p j) + g (N + i))
    (h : OpLe (fun i j => ENNReal.ofReal (k i j)) (weighted w) (weighted w) (ENNReal.ofReal (L ^ 2))) :
    ∑ i ∈ range N, w i * v i * ∑ j ∈ range N, w j * (k i j * v j) + ∑ i ∈ range N, w i * (g i * (2 * z * v i - z ^ 2 * p i))
      + z ^ 2 * (l - L) * M ≤ L * ∑ i ∈ range N, w i * v i ^ 2 := by
  obtain ⟨f, f1, f2, f0⟩ : ∃ f : ℕ → ℝ, (∀ i ∈ range N, f i = v i) ∧ (∀ i, f (N + i) = z * p (N + i)) ∧ ∀ i, 0 ≤ f i :=
    ⟨fun i => if i < N then v i else z * p i, fun i hi => if_pos (mem_range.1 hi), by simp, fun i => by
      --> i : ℕ  ⊢ 0 ≤ (fun i => if i < N then v i else z * p i) i
      dsimp only; split_ifs with hi; /-> hi : i < N  ⊢ 0 ≤ v i -/ exacts [(hv i hi).le, mul_nonneg hz (hp i).le]⟩
  have join : ∀ {a : ℕ → ℝ} {s}, HasSum (fun j => a (N + j)) s → HasSum a (∑ j ∈ range N, a j + s) := fun h =>
    HasSum.sum_range_add (by simpa only [add_comm] using h)
  set r := fun i => ∑ j ∈ range N, w j * (k i j * v j) + z * g i with hr
  have row : ∀ i, HasSum (fun j => w j * (k i j * f j)) (r i) := fun i => by
    --> i : ℕ  ⊢ HasSum (fun j => w j * (k i j * f j)) (r i)
    convert join (a := fun j => w j * (k i j * f j)) (((hg i).mul_left z).congr_fun fun j => by rw [f2]; ring) using 1
    --> ⊢ r i = ∑ j ∈ range N, w j * (k i j * f j) + z * g i
    simp +contextual only [hr, f1]
  set Q := ∑ i ∈ range N, w i * v i ^ 2 + z ^ 2 * M with hQ
  have nrm : HasSum (fun j => w j * f j ^ 2) Q := by
    convert join (a := fun j => w j * f j ^ 2) ((hM.mul_left (z ^ 2)).congr_fun fun j => by rw [f2]; ring) using 1
    --> ⊢ Q = ∑ j ∈ range N, w j * f j ^ 2 + z ^ 2 * M
    simp +contextual only [hQ, f1]
  have r0 : ∀ i, 0 ≤ r i := fun i => (row i).nonneg fun j => mul_nonneg (hw j).le (mul_nonneg (hk i j).le (f0 j))
  have q0 : ∀ (a : ℕ → ℝ) i, 0 ≤ w i * a i ^ 2 := fun a i => mul_nonneg (hw i).le (sq_nonneg _)
  have h1 := h (fun i => ENNReal.ofReal (f i)) .of_discrete
  --> h1 : ∫⁻ (x : ℕ), (∫⁻ (y : ℕ), (fun i j => ENNReal.ofReal (k i j)) x y * ENNReal.ofReal (f y) ∂weighted w) ^ 2 ∂weighted w ≤ ENNReal.ofReal (L ^ 2) * ∫⁻ (y : ℕ), ENNReal.ofReal (f y) ^ 2 ∂weighted w
  simp only [← ENNReal.ofReal_mul (hk _ _).le, ← ENNReal.ofReal_pow (f0 _), ← ENNReal.ofReal_pow (r0 _),
    fun i => lintegral_of_hasSum hw (fun j => mul_nonneg (hk i j).le (f0 j)) (row i),
    lintegral_of_hasSum hw (fun j => sq_nonneg (f j)) nrm] at h1
  --> h1 : ∫⁻ (x : ℕ), ENNReal.ofReal (r x ^ 2) ∂weighted w ≤ ENNReal.ofReal (L ^ 2) * ENNReal.ofReal Q
  have h2 : ∀ n, ∑ i ∈ range n, w i * f i * r i ≤ L * Q := fun n => by
    --> n : ℕ  ⊢ ∑ i ∈ range n, w i * f i * r i ≤ L * Q
    have a : ∑ i ∈ range n, w i * r i ^ 2 ≤ L ^ 2 * Q := by
      rw [← ENNReal.ofReal_le_ofReal_iff (mul_nonneg (sq_nonneg _) (nrm.nonneg (q0 f))), ENNReal.ofReal_mul (sq_nonneg _),
        ENNReal.ofReal_sum_of_nonneg fun i _ => q0 r i]
      --> ⊢ ∑ i ∈ range n, ENNReal.ofReal (w i * r i ^ 2) ≤ ENNReal.ofReal (L ^ 2) * ENNReal.ofReal Q
      simp only [ENNReal.ofReal_mul (hw _).le]
      --> ⊢ ∑ x ∈ range n, ENNReal.ofReal (w x) * ENNReal.ofReal (r x ^ 2) ≤ ENNReal.ofReal (L ^ 2) * ENNReal.ofReal Q
      rw [lintegral_weighted] at h1
      --> h1 : ∑' (j : ℕ), ENNReal.ofReal (w j) * ENNReal.ofReal (r j ^ 2) ≤ ENNReal.ofReal (L ^ 2) * ENNReal.ofReal Q
      exact (ENNReal.sum_le_tsum _).trans h1
    have b := sum_le_hasSum (range n) (fun i _ => q0 f i) nrm
    --> b : ∑ i ∈ range n, w i * f i ^ 2 ≤ Q
    have c : 2 * L * ∑ i ∈ range n, w i * f i * r i ≤ ∑ i ∈ range n, w i * r i ^ 2 + L ^ 2 * ∑ i ∈ range n, w i * f i ^ 2 := by
      simp only [mul_sum, ← sum_add_distrib]
      --> ⊢ ∑ i ∈ range n, 2 * L * (w i * f i * r i) ≤ ∑ x ∈ range n, (w x * r x ^ 2 + L ^ 2 * (w x * f x ^ 2))
      exact sum_le_sum fun i _ => by nlinarith [q0 (fun i => r i - L * f i) i]
    exact le_of_mul_le_mul_left (a := 2 * L) (by nlinarith [sq_nonneg L]) (by positivity)
  have h3 := (hM.mul_left (z ^ 2 * l)).add (hasSum_sum (s := range N) fun i _ => (hg i).mul_left (w i * (z * v i - z ^ 2 * p i)))
  --> h3 : HasSum (fun b => z ^ 2 * l * (w (N + b) * p (N + b) ^ 2) + ∑ i ∈ range N, w i * (z * v i - z ^ 2 * p i) * (w (N + b) * (k i (N + b) * p (N + b)))) (z ^ 2 * l * M + ∑ i ∈ range N, w i * (z * v i - z ^ 2 * p i) * g i)
  have h4 := le_of_tendsto' (b := L * Q - ∑ i ∈ range N, w i * f i * r i) h3.tendsto_sum_nat fun n => by
    --> n : ℕ
    --> ⊢ ∑ i ∈ range n, (z ^ 2 * l * (w (N + i) * p (N + i) ^ 2) + ∑ i_1 ∈ range N, w i_1 * (z * v i_1 - z ^ 2 * p i_1) * (w (N + i) * (k i_1 (N + i) * p (N + i)))) ≤ L * Q - ∑ i ∈ range N, w i * f i * r i
    have := h2 (N + n)
    --> this : ∑ i ∈ range (N + n), w i * f i * r i ≤ L * Q
    rw [sum_range_add] at this
    --> this : ∑ x ∈ range N, w x * f x * r x + ∑ x ∈ range n, w (N + x) * f (N + x) * r (N + x) ≤ L * Q
    refine le_trans (sum_le_sum fun j _ => ?_) (le_sub_iff_add_le'.2 this)
    --> j : ℕ;  x✝ : j ∈ range n
    --> ⊢ z ^ 2 * l * (w (N + j) * p (N + j) ^ 2) + ∑ i ∈ range N, w i * (z * v i - z ^ 2 * p i) * (w (N + j) * (k i (N + j) * p (N + j))) ≤ w (N + j) * f (N + j) * r (N + j)
    have e : ∑ i ∈ range N, w i * (z * v i - z ^ 2 * p i) * (w (N + j) * (k i (N + j) * p (N + j)))
        = w (N + j) * p (N + j) * (z * ∑ i ∈ range N, w i * (k (N + j) i * v i) - z ^ 2 * ∑ i ∈ range N, w i * (k (N + j) i * p i)) := by
      simp only [mul_sum, ← sum_sub_distrib]; /-> ⊢ … = ∑ i ∈ range N, w (N + j) * p (N + j) * (z * (w i * (k (N + j) i * v i)) - z ^ 2 * (w i * (k (N + j) i * p i))) -/ exact sum_congr rfl fun i _ => by rw [sk]; /-> i : ℕ;  x✝ : i ∈ range N  ⊢ w i * (z * v i - z ^ 2 * p i) * (w (N + j) * (k (N + j) i * p (N + j))) = … -/ ring
    rw [e, f2]; simp only [hr]
    --> ⊢ … + w (N + j) * p (N + j) * (z * ∑ i ∈ range N, w i * (k (N + j) i * v i) - z ^ 2 * ∑ i ∈ range N, w i * (k (N + j) i * p i)) ≤ w (N + j) * (z * p (N + j)) * (∑ i ∈ range N, w i * (k (N + j) i * v i) + z * g (N + j))
    linarith [mul_le_mul_of_nonneg_left (far j) (mul_nonneg (mul_pos (hw (N + j)) (hp (N + j))).le (sq_nonneg z))]
  --> h4 : z ^ 2 * l * M + ∑ i ∈ range N, w i * (z * v i - z ^ 2 * p i) * g i ≤ L * Q - ∑ i ∈ range N, w i * f i * r i
  have e : ∑ i ∈ range N, w i * f i * r i + ∑ i ∈ range N, w i * (z * v i - z ^ 2 * p i) * g i
      = ∑ i ∈ range N, w i * v i * ∑ j ∈ range N, w j * (k i j * v j) + ∑ i ∈ range N, w i * (g i * (2 * z * v i - z ^ 2 * p i)) := by
    simp only [← sum_add_distrib]; /-> ⊢ ∑ x ∈ range N, (w x * f x * r x + w x * (z * v x - z ^ 2 * p x) * g x) = ∑ x ∈ range N, (w x * v x * ∑ j ∈ range N, w j * (k x j * v j) + w x * (g x * (2 * z * v x - z ^ 2 * p x))) -/ exact sum_congr rfl fun i hi => by simp only [f1 i hi, hr]; /-> i : ℕ;  hi : i ∈ range N  ⊢ w i * v i * (∑ j ∈ range N, w j * (k i j * v j) + z * g i) + w i * (z * v i - z ^ 2 * p i) * g i = w i * v i * ∑ j ∈ range N, w j * (k i j * v j) + w i * (g i * (2 * z * v i - z ^ 2 * p i)) -/ ring
  rw [hQ] at h4
  --> h4 : … ≤ L * (∑ i ∈ range N, w i * v i ^ 2 + z ^ 2 * M) - ∑ i ∈ range N, w i * f i * r i
  linarith

/-- A Temple-type inequality. The conductances `c` on a tree of paths `d` give the gap, so the residuals `r` enter quadratically. -/
lemma temple_bound {N o : ℕ} {c : ℕ → ℕ → ℝ} {r b d : ℕ → ℝ} {R : ℝ} (hc : ∀ i < N, ∀ j < N, 0 ≤ c i j) (d0 : ∀ i, 0 ≤ d i)
    (hd : ∀ i < N, i = o ∨ ∃ j < N, d j < d i ∧ 1 ≤ c i j * (d i - d j) ^ 2)
    (hb : ∀ i < N, |r i| ≤ b i) (h1 : ∑ i ∈ range N, b i * d i ≤ R) (h2 : ∑ i ∈ range N, b i * d i ^ 2 ≤ 1 / 4) (u : ℕ → ℝ) :
    ∑ i ∈ range N, r i * u i ^ 2
      ≤ (∑ i ∈ range N, ∑ j ∈ range N, c i j * (u i - u j) ^ 2) / 2 + (∑ i ∈ range N, r i + 4 * R ^ 2) * u o ^ 2 := by
  have t0 : ∀ i ∈ range N, ∀ j ∈ range N, 0 ≤ c i j * (u i - u j) ^ 2 := fun i hi j hj =>
    mul_nonneg (hc i (mem_range.1 hi) j (mem_range.1 hj)) (sq_nonneg _)
  obtain ⟨E, E0, hE⟩ : ∃ E : ℝ, 0 ≤ E ∧ E ^ 2 = ∑ i ∈ range N, ∑ j ∈ range N, c i j * (u i - u j) ^ 2 :=
    ⟨_, Real.sqrt_nonneg _, Real.sq_sqrt (sum_nonneg fun i hi => sum_nonneg (t0 i hi))⟩
  have key : ∀ i ∈ range N, |u i - u o| ≤ E * d i := by
    by_contra! hne
    --> hne : ∃ i ∈ range N, E * d i < |u i - u o|  ⊢ False
    obtain ⟨i, hi, hmin⟩ := exists_min_image ((range N).filter fun i => E * d i < |u i - u o|) d
      (by obtain ⟨i, h⟩ := hne; /-> i : ℕ;  h : i ∈ range N ∧ E * d i < |u i - u o|  ⊢ {i ∈ range N | E * d i < |u i - u o|}.Nonempty -/ exact ⟨i, mem_filter.2 h⟩)
    --> i : ℕ;  hi : i ∈ {i ∈ range N | E * d i < |u i - u o|}
    --> hmin : ∀ x' ∈ {i ∈ range N | E * d i < |u i - u o|}, d i ≤ d x'
    obtain ⟨hi, bad⟩ := mem_filter.1 hi
    --> hi : i ∈ range N;  bad : E * d i < |u i - u o|
    rcases hd i (mem_range.1 hi) with rfl | ⟨j, hj, lt, big⟩
    --> hd : ∀ i_1 < N, i_1 = i ∨ ∃ j < N, d j < d i_1 ∧ 1 ≤ c i_1 j * (d i_1 - d j) ^ 2
    --> hne : ∃ i_1 ∈ range N, E * d i_1 < |u i_1 - u i|
    --> hi : i ∈ {i_1 ∈ range N | E * d i_1 < |u i_1 - u i|}
    --> hmin : ∀ x' ∈ {i_1 ∈ range N | E * d i_1 < |u i_1 - u i|}, d i ≤ d x';  bad : E * d i < |u i - u i|
    · simp at bad; /-> bad : E * d i < 0 -/ linarith [mul_nonneg E0 (d0 i)]
    --> j : ℕ;  hj : j < N;  lt : d j < d i;  big : 1 ≤ c i j * (d i - d j) ^ 2
    have hj := mem_range.2 hj
    --> hj : j ∈ range N
    have a : |u j - u o| ≤ E * d j := not_lt.1 fun h => (hmin j (mem_filter.2 ⟨hj, h⟩)).not_gt lt
    have b : c i j * (u i - u j) ^ 2 ≤ E ^ 2 :=
      hE ▸ (single_le_sum (t0 i hi) hj).trans (single_le_sum (fun i hi => sum_nonneg (t0 i hi)) hi)
    have c : |u i - u j| ≤ E * (d i - d j) := abs_le_of_sq_le_sq (by
      --> ⊢ (u i - u j) ^ 2 ≤ (E * (d i - d j)) ^ 2
      nlinarith [mul_le_mul_of_nonneg_right b (sq_nonneg (d i - d j)), mul_le_mul_of_nonneg_right big (sq_nonneg (u i - u j))])
      (mul_nonneg E0 (by linarith))
    linarith [abs_sub_le (u i) (u j) (u o)]
  have s : ∑ i ∈ range N, r i * u i ^ 2 ≤ (∑ i ∈ range N, r i) * u o ^ 2 + 2 * |u o| * E * ∑ i ∈ range N, b i * d i
      + E ^ 2 * ∑ i ∈ range N, b i * d i ^ 2 := by
    simp only [sum_mul, mul_sum, ← sum_add_distrib]
    --> ⊢ ∑ i ∈ range N, r i * u i ^ 2 ≤ ∑ x ∈ range N, (r x * u o ^ 2 + 2 * |u o| * E * (b x * d x) + E ^ 2 * (b x * d x ^ 2))
    refine sum_le_sum fun i hi => ?_
    --> i : ℕ;  hi : i ∈ range N
    --> ⊢ r i * u i ^ 2 ≤ r i * u o ^ 2 + 2 * |u o| * E * (b i * d i) + E ^ 2 * (b i * d i ^ 2)
    have k := key i hi
    --> k : |u i - u o| ≤ E * d i
    have b1 := hb i (mem_range.1 hi)
    --> b1 : |r i| ≤ b i
    have b0 := (abs_nonneg _).trans b1
    --> b0 : 0 ≤ b i
    have := d0 i
    --> this : 0 ≤ d i
    have : |r i * ((u i - u o) * (2 * u o + (u i - u o)))| ≤ b i * (E * d i * (2 * |u o| + E * d i)) := by
      rw [abs_mul, abs_mul]; gcongr
      --> ⊢ |2 * u o + (u i - u o)| ≤ 2 * |u o| + E * d i
      exact (abs_add_le _ _).trans (by simpa using k)
    linarith [(abs_le.1 this).2]
  rw [← hE]
  --> ⊢ ∑ i ∈ range N, r i * u i ^ 2 ≤ E ^ 2 / 2 + (∑ i ∈ range N, r i + 4 * R ^ 2) * u o ^ 2
  nlinarith [mul_le_mul_of_nonneg_left h1 (by positivity : 0 ≤ 2 * |u o| * E), mul_le_mul_of_nonneg_left h2 (sq_nonneg E),
    sq_nonneg (E / 2 - 2 * |u o| * R), congrArg (· * R ^ 2) (sq_abs (u o))]

end Matrix
end PBD

/-! ## 2. The trapezoid rule on a strip, and matching moments on a disk -/

namespace PBD
open MeasureTheory Filter Topology Finset
open Complex (I)
open scoped FourierTransform

lemma integral_env (x : ℝ) {A : ℝ} (hA : 0 < A) : ∫ y, Real.exp (-(|y - x| / A)) = 2 * A := by
  rw [integral_sub_right_eq_self (fun y => Real.exp (-(|y| / A))), integral_comp_abs (f := fun y => Real.exp (-(y / A)))]
  --> ⊢ 2 * ∫ (x : ℝ) in Set.Ioi 0, Real.exp (-(x / A)) = 2 * A
  have := integral_exp_mul_Ioi (a := -A⁻¹) (by simpa) 0
  --> this : ∫ (x : ℝ) in Set.Ioi 0, Real.exp (-A⁻¹ * x) = -Real.exp (-A⁻¹ * 0) / -A⁻¹
  simp only [show ∀ y, -(y / A) = -A⁻¹ * y from fun y => by ring, this]; /-> ⊢ 2 * (-Real.exp (-A⁻¹ * 0) / -A⁻¹) = 2 * A -/ simp

lemma integrable_env (x : ℝ) {A : ℝ} (hA : 0 < A) : Integrable fun y => Real.exp (-(|y - x| / A)) :=
  .of_integral_ne_zero (by rw [integral_env x hA]; /-> ⊢ 2 * A ≠ 0 -/ positivity)

lemma integrable_of_env {f : ℝ → ℂ} {C x A : ℝ} (hA : 0 < A) (hc : Continuous f)
    (h : ∀ y, ‖f y‖ ≤ C * Real.exp (-(|y - x| / A))) : Integrable f :=
  ((integrable_env x hA).const_mul C).mono' hc.aestronglyMeasurable (.of_forall h)

lemma norm_integral_le_env {f : ℝ → ℂ} {C x A : ℝ} (hA : 0 < A)
    (h : ∀ y, ‖f y‖ ≤ C * Real.exp (-(|y - x| / A))) : ‖∫ y, f y‖ ≤ C * (2 * A) :=
  (norm_integral_le_of_norm_le ((integrable_env x hA).const_mul C) (.of_forall h)).trans_eq
    (by rw [integral_const_mul, integral_env x hA])

lemma shift_line {G : ℂ → ℂ} {τ C x θ : ℝ} (hd : ∀ z : ℂ, |z.im| ≤ τ → DifferentiableAt ℂ G z)
    (hb : ∀ z : ℂ, |z.im| ≤ τ → ‖G z‖ ≤ C * Real.exp (-|z.re - x|)) (hθ : |θ| ≤ τ) :
    ∫ t : ℝ, G t = ∫ t : ℝ, G (t + θ * I) := by
  have mem : ∀ s ∈ Set.uIcc 0 θ, |s| ≤ τ := fun s hs => le_trans (by simpa using Set.abs_sub_left_of_mem_uIcc hs) hθ
  have line : ∀ s : ℝ, |s| ≤ τ → Tendsto (fun R : ℝ => ∫ t in -R..R, G (t + s * I)) atTop (𝓝 (∫ t : ℝ, G (t + s * I))) := fun s hs =>
    intervalIntegral_tendsto_integral (integrable_of_env (C := C) (x := x) one_pos
      (continuous_iff_continuousAt.2 fun t => (hd _ (by simpa using hs)).continuousAt.comp (by fun_prop))
      fun t => by simpa using hb (t + s * I) (by simpa using hs)) tendsto_neg_atTop_atBot tendsto_id
  have side : ∀ e : ℝ, |e| = 1 → Tendsto (fun R : ℝ => ∫ s in 0..θ, G ((e * R : ℝ) + s * I)) atTop (𝓝 0) := fun e he => by
    --> e : ℝ;  he : |e| = 1  ⊢ Tendsto (fun R => ∫ (s : ℝ) in 0..θ, G (↑(e * R) + ↑s * I)) atTop (𝓝 0)
    refine squeeze_zero_norm (a := fun R => C * Real.exp (-|e * R - x|) * |θ - 0|) (fun R =>
      intervalIntegral.norm_integral_le_of_norm_le_const fun s hs => by
        --> R s : ℝ;  hs : s ∈ Set.uIoc 0 θ  ⊢ ‖G (↑(e * R) + ↑s * I)‖ ≤ C * Real.exp (-|e * R - x|)
        simpa using hb ((e * R : ℝ) + s * I) (by simpa using mem s (Set.uIoc_subset_uIcc hs))) ?_
    --> ⊢ Tendsto (fun R => C * Real.exp (-|e * R - x|) * |θ - 0|) atTop (𝓝 0)
    have : Tendsto (fun R => |e * R - x|) atTop atTop := tendsto_atTop_mono (f := fun R => R + -|x|) (fun R => by
      --> R : ℝ  ⊢ R + -|x| ≤ |e * R - x|
      have := abs_sub_abs_le_abs_sub (e * R) x
      --> this : |e * R| - |x| ≤ |e * R - x|
      rw [abs_mul, he] at this; linarith [le_abs_self R]) (tendsto_atTop_add_const_right _ _ tendsto_id)
    simpa using ((Real.tendsto_exp_neg_atTop_nhds_zero.comp this).const_mul C).mul_const |θ - 0|
  have all := (((line 0 (mem 0 Set.left_mem_uIcc)).sub (line θ hθ)).add ((side 1 (by simp)).const_mul I)).sub
    ((side (-1) (by simp)).const_mul I)
  --> all : Tendsto (fun x => (((∫ (t : ℝ) in -x..x, G (↑t + ↑0 * I)) - ∫ (t : ℝ) in -x..x, G (↑t + ↑θ * I)) + I * ∫ (s : ℝ) in 0..θ, G (↑(1 * x) + ↑s * I)) - I * ∫ (s : ℝ) in 0..θ, G (↑(-1 * x) + ↑s * I)) atTop (𝓝 (((∫ (t : ℝ), G (↑t + ↑0 * I)) - ∫ (t : ℝ), G (↑t + ↑θ * I)) + I * 0 - I * 0))
  have := tendsto_nhds_unique all (tendsto_const_nhds (x := 0) |>.congr fun R => by
    --> R : ℝ
    --> ⊢ 0 = (((∫ (t : ℝ) in -R..R, G (↑t + ↑0 * I)) - ∫ (t : ℝ) in -R..R, G (↑t + ↑θ * I)) + I * ∫ (s : ℝ) in 0..θ, G (↑(1 * R) + ↑s * I)) - I * ∫ (s : ℝ) in 0..θ, G (↑(-1 * R) + ↑s * I)
    simpa using (Complex.integral_boundary_rect_eq_zero_of_differentiableOn G ⟨-R, 0⟩ ⟨R, θ⟩
      fun z hz => (hd z (mem _ hz.2)).differentiableWithinAt).symm)
  --> this : ((∫ (t : ℝ), G (↑t + ↑0 * I)) - ∫ (t : ℝ), G (↑t + ↑θ * I)) + I * 0 - I * 0 = 0
  simpa [sub_eq_zero] using this

lemma fourier_decay {G : ℂ → ℂ} {τ C x : ℝ} (hτ : 0 < τ) (hd : ∀ z : ℂ, |z.im| ≤ τ → DifferentiableAt ℂ G z)
    (hb : ∀ z : ℂ, |z.im| ≤ τ → ‖G z‖ ≤ C * Real.exp (-|z.re - x|)) (w : ℝ) :
    ‖∫ t : ℝ, Complex.exp (w * t * I) * G t‖ ≤ 2 * C * Real.exp (-(|w| * τ)) := by
  obtain ⟨θ, hθ, e⟩ : ∃ θ, |θ| ≤ τ ∧ w * θ = |w| * τ := by
    rcases abs_choice w with h | h
    --> h : |w| = w
    exacts [⟨τ, by simp [abs_of_pos hτ, h]⟩, ⟨-τ, by simp [abs_of_pos hτ, h]⟩]
  have n : ∀ z : ℂ, ‖Complex.exp (w * z * I) * G z‖ = Real.exp (-(w * z.im)) * ‖G z‖ := fun z => by simp [Complex.norm_exp]
  rw [shift_line (G := fun z => Complex.exp (w * z * I) * G z) (C := Real.exp (|w| * τ) * C) (x := x)
    (fun z hz => by have := hd z hz; fun_prop) (fun z hz => by
      --> z : ℂ;  hz : |z.im| ≤ τ
      --> ⊢ ‖Complex.exp (↑w * z * I) * G z‖ ≤ Real.exp (|w| * τ) * C * Real.exp (-|z.re - x|)
      rw [n, mul_assoc]; gcongr
      --> ⊢ -(w * z.im) ≤ |w| * τ
      · exact (neg_le_abs _).trans (by rw [abs_mul]; /-> ⊢ |w| * |z.im| ≤ |w| * τ -/ gcongr)
      --> ⊢ ‖G z‖ ≤ C * Real.exp (-|z.re - x|)
      · exact hb z hz) hθ]
  --> ⊢ ‖∫ (t : ℝ), Complex.exp (↑w * (↑t + ↑θ * I) * I) * G (↑t + ↑θ * I)‖ ≤ 2 * C * Real.exp (-(|w| * τ))
  refine (norm_integral_le_env (C := Real.exp (-(|w| * τ)) * C) (x := x) one_pos fun t => ?_).trans_eq (by ring)
  --> t : ℝ  ⊢ ‖…‖ ≤ Real.exp (-(|w| * τ)) * C * Real.exp (-(|t - x| / 1))
  rw [n, mul_assoc]
  --> ⊢ Real.exp (-(w * (↑t + ↑θ * I).im)) * ‖G (↑t + ↑θ * I)‖ ≤ Real.exp (-(|w| * τ)) * (C * Real.exp (-(|t - x| / 1)))
  exact mul_le_mul (by simp [e]) (by simpa using hb (t + θ * I) (by simpa using hθ)) (by positivity) (by positivity)

theorem trapezoid {G : ℂ → ℂ} {τ C x h : ℝ} (hτ : 0 < τ) (hh : 0 < h) (hd : ∀ z : ℂ, |z.im| ≤ τ → DifferentiableAt ℂ G z)
    (hb : ∀ z : ℂ, |z.im| ≤ τ → ‖G z‖ ≤ C * Real.exp (-|z.re - x|)) :
    ‖∑' j : ℤ, h * G (h * j : ℝ) - ∫ t : ℝ, G t‖ ≤ 4 * C / (Real.exp (2 * Real.pi * τ / h) - 1) := by
  set f : ℝ → ℂ := fun t => h * G (h * t : ℝ) with hf
  have hc : Continuous f := continuous_const.mul
    (continuous_iff_continuousAt.2 fun t => (hd _ (by simpa using hτ.le)).continuousAt.comp (by fun_prop))
  have C0 : 0 ≤ C := nonneg_of_mul_nonneg_left ((norm_nonneg _).trans (hb 0 (by simpa using hτ.le))) (Real.exp_pos _)
  have hO : f =O[cocompact ℝ] fun t => |t| ^ (-2 : ℝ) := by
    refine (Asymptotics.IsBigO.of_bound (g := fun t => Real.exp (-h * |t|)) (h * (C * Real.exp |x|)) (.of_forall fun t => ?_)).trans
      ((isLittleO_exp_neg_mul_rpow_atTop hh (-2)).isBigO.comp_tendsto tendsto_norm_cocompact_atTop)
    --> t : ℝ  ⊢ ‖f t‖ ≤ h * (C * Real.exp |x|) * ‖Real.exp (-h * |t|)‖
    simp only [hf, norm_mul, Complex.norm_real, Real.norm_eq_abs, abs_of_pos hh, Real.abs_exp, mul_assoc, ← Real.exp_add]
    --> ⊢ h * ‖G ↑(h * t)‖ ≤ h * (C * Real.exp (|x| + -h * |t|))
    gcongr
    --> ⊢ ‖G ↑(h * t)‖ ≤ C * Real.exp (|x| + -h * |t|)
    refine (hb _ (by simpa using hτ.le)).trans ?_
    --> ⊢ C * Real.exp (-|(↑(h * t)).re - x|) ≤ C * Real.exp (|x| + -h * |t|)
    gcongr
    --> ⊢ -|(↑(h * t)).re - x| ≤ |x| + -h * |t|
    have := abs_sub_abs_le_abs_sub (h * t) x
    --> this : |h * t| - |x| ≤ |h * t - x|
    rw [abs_mul, abs_of_pos hh] at this; rw [Complex.ofReal_re]; /-> this : h * |t| - |x| ≤ |h * t - x|  ⊢ -|h * t - x| ≤ |x| + -h * |t| -/ linarith
  have hF : ∀ n : ℝ, 𝓕 f n = ∫ t : ℝ, Complex.exp ((-2 * Real.pi * n / h : ℝ) * t * I) * G t := fun n => by
    --> n : ℝ  ⊢ 𝓕 f n = ∫ (t : ℝ), Complex.exp (↑(-2 * Real.pi * n / h) * ↑t * I) * G ↑t
    have := Measure.integral_comp_mul_left (fun t : ℝ => h * (Complex.exp ((-2 * Real.pi * n / h : ℝ) * t * I) * G t)) h
    --> this : ∫ (x : ℝ), ↑h * (Complex.exp (↑(-2 * Real.pi * n / h) * ↑(h * x) * I) * G ↑(h * x)) = |h⁻¹| • ∫ (y : ℝ), ↑h * (Complex.exp (↑(-2 * Real.pi * n / h) * ↑y * I) * G ↑y)
    have h0 : (h : ℂ) ≠ 0 := by simpa using hh.ne'
    rw [Real.fourier_real_eq_integral_exp_smul]
    --> ⊢ ∫ (v : ℝ), Complex.exp (↑(-2 * Real.pi * v * n) * I) • f v = …
    refine Eq.trans ?_ (this.trans ?_)
    --> ⊢ … = ∫ (x : ℝ), ↑h * (Complex.exp (↑(-2 * Real.pi * n / h) * ↑(h * x) * I) * G ↑(h * x))
    · congr 1; ext t; simp only [hf, smul_eq_mul]; rw [mul_left_comm]; congr 4; push_cast; /-> t : ℝ  ⊢ -2 * ↑Real.pi * ↑t * ↑n = -2 * ↑Real.pi * ↑n / ↑h * (↑h * ↑t) -/ field_simp
    --> ⊢ |h⁻¹| • ∫ (y : ℝ), ↑h * (Complex.exp (↑(-2 * Real.pi * n / h) * ↑y * I) * G ↑y) = …
    · rw [integral_const_mul, abs_of_pos (inv_pos.2 hh), Complex.real_smul, ← mul_assoc, Complex.ofReal_inv, inv_mul_cancel₀ h0, one_mul]
  set q := Real.exp (-(2 * Real.pi * τ / h)) with hq
  have q1 : q < 1 := Real.exp_lt_one_iff.2 (neg_neg_of_pos (by positivity))
  have geo := (hasSum_geometric_of_lt_one (Real.exp_pos _).le q1).mul_left (2 * C)
  --> geo : HasSum (fun i => 2 * C * Real.exp (-(2 * Real.pi * τ / h)) ^ i) (2 * C * (1 - Real.exp (-(2 * Real.pi * τ / h)))⁻¹)
  have tot : HasSum (fun n : ℤ => 2 * C * q ^ n.natAbs) (2 * C * (1 - q)⁻¹ + 2 * C * (1 - q)⁻¹ - 2 * C * q ^ (0 : ℤ).natAbs) :=
    HasSum.of_nat_of_neg (f := fun n : ℤ => 2 * C * q ^ n.natAbs) (by simpa using geo) (by simpa using geo)
  have bd : ∀ n : ℤ, ‖𝓕 f n‖ ≤ 2 * C * q ^ n.natAbs := fun n => by
    --> n : ℤ  ⊢ ‖𝓕 f ↑n‖ ≤ 2 * C * q ^ n.natAbs
    rw [hF]; refine (fourier_decay hτ hd hb _).trans_eq ?_
    --> ⊢ 2 * C * Real.exp (-(|-2 * Real.pi * ↑n / h| * τ)) = 2 * C * q ^ n.natAbs
    rw [hq, ← Real.exp_nat_mul]; congr 2
    --> ⊢ -(|-2 * Real.pi * ↑n / h| * τ) = ↑n.natAbs * -(2 * Real.pi * τ / h)
    simp [abs_div, abs_of_pos hh, abs_of_pos Real.pi_pos]; /-> ⊢ 2 * Real.pi * |↑n| / h * τ = |↑n| * (2 * Real.pi * τ / h) -/ ring
  have sm := tot.summable.of_norm_bounded bd
  --> sm : Summable fun i => 𝓕 f ↑i
  have P := Real.tsum_eq_tsum_fourier_of_rpow_decay_of_summable hc one_lt_two hO sm 0
  --> P : ∑' (n : ℤ), f (0 + ↑n) = ∑' (n : ℤ), 𝓕 f ↑n * (fourier n) ↑0
  simp only [zero_add, QuotientAddGroup.mk_zero, fourier_eval_zero, mul_one] at P
  --> P : ∑' (n : ℤ), f ↑n = ∑' (n : ℤ), 𝓕 f ↑n
  have := (hasSum_ite_sub_hasSum sm.hasSum 0).norm_le_of_bounded (hasSum_ite_sub_hasSum tot 0) fun n => by
    --> n : ℤ  ⊢ ‖if n = 0 then 0 else 𝓕 f ↑n‖ ≤ if n = 0 then 0 else 2 * C * q ^ n.natAbs
    split_ifs; /-> h✝ : n = 0  ⊢ ‖0‖ ≤ 0 -/ exacts [by simp, bd n]
  --> this : ‖∑' (b : ℤ), 𝓕 f ↑b - 𝓕 f ↑0‖ ≤ 2 * C * (1 - q)⁻¹ + 2 * C * (1 - q)⁻¹ - 2 * C * q ^ Int.natAbs 0 - 2 * C * q ^ Int.natAbs 0
  rw [← P, hF] at this
  --> this : ‖∑' (n : ℤ), f ↑n - ∫ (t : ℝ), Complex.exp (↑(-2 * Real.pi * ↑0 / h) * ↑t * I) * G ↑t‖ ≤ …
  refine le_of_eq_of_le (by simp [hf]) (this.trans_eq ?_)
  --> ⊢ 2 * C * (1 - q)⁻¹ + 2 * C * (1 - q)⁻¹ - 2 * C * q ^ Int.natAbs 0 - 2 * C * q ^ Int.natAbs 0 = …
  have : 0 < Real.exp (2 * Real.pi * τ / h) - 1 := sub_pos.2 (Real.one_lt_exp_iff.2 (by positivity))
  rw [hq, Real.exp_neg]; simp only [Int.natAbs_zero, pow_zero]; field_simp; /-> ⊢ 2 * C * (Real.exp (2 * Real.pi * τ / h) * (1 + 1) - … - (Real.exp (2 * Real.pi * τ / h) - 1)) = C * 4 -/ ring

theorem moments {F : ℂ → ℂ} {M : ℝ} (hd : ∀ z : ℂ, ‖z‖ ≤ 1 → DifferentiableAt ℂ F z) (hb : ∀ z : ℂ, ‖z‖ = 1 → ‖F z‖ ≤ M)
    (n K : ℕ) (w t : ℕ → ℝ) (ht : ∀ q < n, |t q| < 1) :
    ‖∑ q ∈ range n, w q * F (t q)‖
      ≤ M * (∑ k ∈ range K, |∑ q ∈ range n, w q * t q ^ k| + ∑ q ∈ range n, |w q| * |t q| ^ K / (1 - |t q|)) := by
  have hD : DifferentiableOn ℂ F (Metric.closedBall 0 1) := fun z hz => (hd z (by simpa using hz)).differentiableWithinAt
  obtain ⟨a, ha, hs⟩ : ∃ a : ℕ → ℂ, (∀ k, ‖a k‖ ≤ M) ∧ ∀ z : ℂ, ‖z‖ < 1 → HasSum (fun k => a k * z ^ k) (F z) := by
    refine ⟨fun k => iteratedDeriv k F 0 / k.factorial, fun k => ?_, fun z hz => ?_⟩
    --> k : ℕ  ⊢ ‖(fun k => iteratedDeriv k F 0 / ↑k.factorial) k‖ ≤ M
    · have := Complex.norm_iteratedDeriv_le_of_forall_mem_sphere_norm_le k one_pos (hD.diffContOnCl_ball le_rfl)
        fun z hz => hb z (by simpa using hz)
      --> this : ‖iteratedDeriv k F 0‖ ≤ ↑k.factorial * M / 1 ^ k
      rw [norm_div, Complex.norm_natCast, div_le_iff₀' (by positivity)]; /-> ⊢ ‖iteratedDeriv k F 0‖ ≤ ↑k.factorial * M -/ simpa using this
    --> z : ℂ;  hz : ‖z‖ < 1
    --> ⊢ HasSum (fun k => (fun k => iteratedDeriv k F 0 / ↑k.factorial) k * z ^ k) (F z)
    · exact (Complex.hasSum_taylorSeries_on_ball (hD.mono Metric.ball_subset_closedBall) (z := z) (by simpa using hz)).congr_fun
        fun k => by simp; /-> k : ℕ  ⊢ iteratedDeriv k F 0 / ↑k.factorial * z ^ k = (↑k.factorial)⁻¹ * (z ^ k * iteratedDeriv k F 0) -/ ring
  have e : ∑ q ∈ range n, w q * F (t q) = ∑ k ∈ range K, a k * (∑ q ∈ range n, w q * t q ^ k : ℝ)
      + ∑ q ∈ range n, w q * (F (t q) - ∑ k ∈ range K, a k * t q ^ k) := by
    push_cast; simp only [mul_sub, sum_sub_distrib, mul_sum]; rw [sum_comm]; /-> ⊢ ∑ q ∈ range n, ↑(w q) * F ↑(t q) = ∑ y ∈ range n, ∑ x ∈ range K, a x * (↑(w y) * ↑(t y) ^ x) + (∑ x ∈ range n, ↑(w x) * F ↑(t x) - ∑ x ∈ range n, ∑ i ∈ range K, ↑(w x) * (a i * ↑(t x) ^ i)) -/ simp [mul_left_comm]
  rw [e, mul_add, mul_sum, mul_sum]
  --> ⊢ ‖∑ k ∈ range K, a k * ↑(∑ q ∈ range n, w q * t q ^ k) + ∑ q ∈ range n, ↑(w q) * (F ↑(t q) - ∑ k ∈ range K, a k * ↑(t q) ^ k)‖ ≤ ∑ i ∈ range K, M * |∑ q ∈ range n, w q * t q ^ i| + ∑ i ∈ range n, M * (|w i| * |t i| ^ K / (1 - |t i|))
  refine norm_add_le_of_le (norm_sum_le_of_le _ fun k _ => ?_) (norm_sum_le_of_le _ fun q hq => ?_)
  --> k : ℕ;  x✝ : k ∈ range K
  --> ⊢ ‖a k * ↑(∑ q ∈ range n, w q * t q ^ k)‖ ≤ M * |∑ q ∈ range n, w q * t q ^ k|
  · rw [norm_mul, Complex.norm_real, Real.norm_eq_abs]; gcongr; /-> ⊢ ‖a k‖ ≤ M -/ exact ha k
  --> q : ℕ;  hq : q ∈ range n
  --> ⊢ ‖↑(w q) * (F ↑(t q) - ∑ k ∈ range K, a k * ↑(t q) ^ k)‖ ≤ M * (|w q| * |t q| ^ K / (1 - |t q|))
  · have h1 := ht q (mem_range.1 hq)
    --> h1 : |t q| < 1
    have := norm_sub_le_of_geometric_bound_of_hasSum (C := M) h1 (fun k => by
      --> k : ℕ  ⊢ ‖a k * ↑(t q) ^ k‖ ≤ M * |t q| ^ k
      rw [norm_mul, norm_pow, Complex.norm_real, Real.norm_eq_abs]; gcongr; exact ha k) (hs (t q) (by simpa using h1)) K
    --> this : ‖∑ x ∈ range K, a x * ↑(t q) ^ x - F ↑(t q)‖ ≤ M * |t q| ^ K / (1 - |t q|)
    rw [norm_mul, norm_sub_rev, Complex.norm_real, Real.norm_eq_abs]
    --> ⊢ |w q| * ‖∑ k ∈ range K, a k * ↑(t q) ^ k - F ↑(t q)‖ ≤ M * (|w q| * |t q| ^ K / (1 - |t q|))
    exact (mul_le_mul_of_nonneg_left this (abs_nonneg _)).trans_eq (by ring)

/-! ### The map `t ↦ arsinh (exp t)` -/

noncomputable def croot (t : ℂ) : ℂ := Complex.exp (Complex.log (1 + Complex.exp t ^ 2) / 2)
noncomputable def cmap (t : ℂ) : ℂ := Complex.log (Complex.exp t + croot t)

lemma croot_real (t : ℝ) : croot t = (√(1 + Real.exp t ^ 2) : ℝ) := by
  have h : 0 < 1 + Real.exp t ^ 2 := by positivity
  rw [← Real.exp_log (Real.sqrt_pos.2 h), Real.log_sqrt h.le, Complex.ofReal_exp, Complex.ofReal_div, Complex.ofReal_log h.le]
  --> ⊢ croot ↑t = Complex.exp (Complex.log ↑(1 + Real.exp t ^ 2) / ↑2)
  simp [croot]

lemma cmap_real (t : ℝ) : cmap t = (Real.arsinh (Real.exp t) : ℝ) := by
  rw [Real.arsinh, Complex.ofReal_log (by positivity)]; /-> ⊢ cmap ↑t = Complex.log ↑(Real.exp t + √(1 + Real.exp t ^ 2)) -/ simp [cmap, croot_real]

lemma cmap_facts {τ : ℝ} (h0 : 0 < τ) (h1 : τ < Real.pi / 2) {t : ℂ} (ht : |t.im| ≤ τ) :
    DifferentiableAt ℂ cmap t ∧ DifferentiableAt ℂ (fun t => Complex.exp t / croot t) t ∧ |(cmap t).im| ≤ τ
    ∧ |(cmap t).im| * Real.cos τ ≤ (cmap t).re * Real.sin τ
    ∧ ∀ x, ‖Complex.exp t / croot t‖ * Real.exp (-|(cmap t).re - x|) ≤ 3 / Real.cos τ ^ 2 * Real.exp (-|t.re - x|) := by
  have pi0 := Real.pi_pos
  --> pi0 : 0 < Real.pi
  have c0 : 0 < Real.cos τ := Real.cos_pos_of_mem_Ioo ⟨by linarith, h1⟩
  have c1 := Real.cos_le_one τ
  --> c1 : Real.cos τ ≤ 1
  have s0 : 0 < Real.sin τ := Real.sin_pos_of_pos_of_lt_pi h0 (by linarith)
  have cθ : Real.cos τ ≤ Real.cos t.im := Real.cos_abs t.im ▸ Real.cos_le_cos_of_nonneg_of_le_pi (abs_nonneg _) (by linarith) ht
  have sθ : |Real.sin t.im| ≤ Real.sin τ := abs_le_of_sq_le_sq (by rw [Real.sin_sq, Real.sin_sq]; nlinarith) s0.le
  set e := Complex.exp t with he
  --> ⊢ DifferentiableAt ℂ cmap t ∧ … ∧ |(cmap t).im| ≤ τ ∧ … ∧ ∀ (x : ℝ), ‖e / croot t‖ * Real.exp (-|(cmap t).re - x|) ≤ …
  set r := Real.exp t.re with hr
  have r0 : 0 < r := Real.exp_pos _
  have ne : ‖e‖ = r := Complex.norm_exp t
  have ere : r * Real.cos τ ≤ e.re := by rw [he, Complex.exp_re]; /-> ⊢ r * Real.cos τ ≤ Real.exp t.re * Real.cos t.im -/ gcongr
  have eim : |e.im| ≤ r * Real.sin τ := by rw [he, Complex.exp_im, abs_mul, Real.abs_exp]; /-> ⊢ Real.exp t.re * |Real.sin t.im| ≤ r * Real.sin τ -/ gcongr
  have e0 : 0 < e.re := (mul_pos r0 c0).trans_le ere
  have slit : 1 + e ^ 2 ∈ Complex.slitPlane := by
    by_cases h : e.im = 0
    --> h : e.im = 0
    · left; simp [sq, h]; /-> ⊢ 0 < 1 + e.re * e.re -/ positivity
    --> h : ¬e.im = 0
    · right; /-> ⊢ (1 + e ^ 2).im ≠ 0 -/ simp [sq, mul_comm e.im, h, e0.ne']
  have sq2 : croot t ^ 2 = 1 + e ^ 2 := by
    rw [croot, sq, ← Complex.exp_add, add_halves, Complex.exp_log (Complex.slitPlane_ne_zero slit)]
  have sre : 0 ≤ (croot t).re := by
    rw [croot, Complex.exp_re]
    --> ⊢ 0 ≤ Real.exp (Complex.log (1 + Complex.exp t ^ 2) / 2).re * Real.cos (Complex.log (1 + Complex.exp t ^ 2) / 2).im
    refine mul_nonneg (Real.exp_pos _).le (Real.cos_nonneg_of_mem_Icc ?_)
    --> ⊢ (Complex.log (1 + Complex.exp t ^ 2) / 2).im ∈ Set.Icc (-(Real.pi / 2)) (Real.pi / 2)
    simp only [Complex.div_ofNat_im]
    --> ⊢ (Complex.log (1 + Complex.exp t ^ 2)).im / 2 ∈ Set.Icc (-(Real.pi / 2)) (Real.pi / 2)
    constructor <;> linarith [Complex.neg_pi_lt_log_im (1 + e ^ 2), Complex.log_im_le_pi (1 + e ^ 2)]
  have sne : croot t ≠ 0 := Complex.exp_ne_zero _
  have pos : 0 < (e + croot t).re := by simp only [Complex.add_re]; /-> ⊢ 0 < e.re + (croot t).re -/ linarith
  have d1 : DifferentiableAt ℂ croot t := ((DifferentiableAt.clog (f := fun t => 1 + Complex.exp t ^ 2) (by fun_prop) slit).div_const 2).cexp
  have ex : Complex.exp (cmap t) = e + croot t := Complex.exp_log (Complex.slitPlane_ne_zero (.inl pos))
  have sh : Complex.sinh (cmap t) = e := by
    have : Complex.exp (-cmap t) = croot t - e := by
      rw [Complex.exp_neg, ex]; /-> ⊢ (e + croot t)⁻¹ = croot t - e -/ exact inv_eq_of_mul_eq_one_right (by linear_combination sq2)
    rw [Complex.sinh, this, ex]; /-> ⊢ (e + croot t - (croot t - e)) / 2 = e -/ ring
  have hq : |(cmap t).im| < Real.pi / 2 := by rw [cmap, Complex.log_im]; /-> ⊢ |(Complex.exp t + croot t).arg| < Real.pi / 2 -/ exact Complex.abs_arg_lt_pi_div_two_iff.2 (.inl pos)
  have ep : Real.exp (cmap t).re = ‖e + croot t‖ := by rw [← ex, Complex.norm_exp]
  rw [← Complex.re_add_im (cmap t), Complex.sinh_add, Complex.cosh_mul_I, Complex.sinh_mul_I] at sh
  --> sh : Complex.sinh ↑(cmap t).re * Complex.cos ↑(cmap t).im + Complex.cosh ↑(cmap t).re * (Complex.sin ↑(cmap t).im * I) = e
  refine ⟨DifferentiableAt.clog (Complex.differentiableAt_exp.add d1) (.inl pos), Complex.differentiableAt_exp.div d1 sne, ?_⟩
  --> ⊢ |(cmap t).im| ≤ τ ∧ |(cmap t).im| * Real.cos τ ≤ (cmap t).re * Real.sin τ ∧ ∀ (x : ℝ), ‖e / croot t‖ * Real.exp (-|(cmap t).re - x|) ≤ 3 / Real.cos τ ^ 2 * Real.exp (-|t.re - x|)
  generalize (cmap t).re = p at *
  --> p : ℝ
  --> sh : Complex.sinh ↑p * Complex.cos ↑(cmap t).im + Complex.cosh ↑p * (Complex.sin ↑(cmap t).im * I) = e
  --> ep : Real.exp p = ‖e + croot t‖
  --> ⊢ |(cmap t).im| ≤ τ ∧ |(cmap t).im| * Real.cos τ ≤ p * Real.sin τ ∧ ∀ (x : ℝ), ‖e / croot t‖ * Real.exp (-|p - x|) ≤ …
  generalize (cmap t).im = q at *
  --> q : ℝ;  hq : |q| < Real.pi / 2
  --> sh : Complex.sinh ↑p * Complex.cos ↑q + Complex.cosh ↑p * (Complex.sin ↑q * I) = e
  --> ⊢ |q| ≤ τ ∧ |q| * Real.cos τ ≤ p * Real.sin τ ∧ …
  have a1 : Real.sinh p * Real.cos |q| = e.re := by rw [← sh]; /-> ⊢ Real.sinh p * Real.cos |q| = (Complex.sinh ↑p * Complex.cos ↑q + Complex.cosh ↑p * (Complex.sin ↑q * I)).re -/ simp [Complex.sinh_ofReal_re, Complex.cos_ofReal_re]
  have a2 : Real.cosh p * Real.sin |q| = |e.im| := by
    rw [← sh, ← Real.abs_sin_eq_sin_abs_of_abs_le_pi (by linarith)]
    --> ⊢ Real.cosh p * |Real.sin q| = |(Complex.sinh ↑p * Complex.cos ↑q + Complex.cosh ↑p * (Complex.sin ↑q * I)).im|
    simp [Complex.sin_ofReal_re, abs_of_pos (Real.cosh_pos p)]
  have q0 := abs_nonneg q
  --> q0 : 0 ≤ |q|
  generalize |q| = q at *
  --> sh : Complex.sinh ↑p * Complex.cos ↑q✝ + Complex.cosh ↑p * (Complex.sin ↑q✝ * I) = e
  --> hq : q < Real.pi / 2;  a1 : Real.sinh p * Real.cos q = e.re;  a2 : Real.cosh p * Real.sin q = |e.im|
  --> q0 : 0 ≤ q  ⊢ q ≤ τ ∧ q * Real.cos τ ≤ p * Real.sin τ ∧ …
  have cq : 0 < Real.cos q := Real.cos_pos_of_mem_Ioo ⟨by linarith, hq⟩
  have p0 : 0 < p := Real.sinh_pos_iff.1 (pos_of_mul_pos_left (a1 ▸ e0) cq.le)
  have key : ∀ b, Real.sinh p ≤ b * Real.cosh p → Real.tan q * Real.cos τ ≤ b * Real.sin τ := fun b hb => by
    --> b : ℝ;  hb : Real.sinh p ≤ b * Real.cosh p  ⊢ Real.tan q * Real.cos τ ≤ b * Real.sin τ
    rw [Real.tan_eq_sin_div_cos, div_mul_eq_mul_div, div_le_iff₀ cq]
    --> ⊢ Real.sin q * Real.cos τ ≤ b * Real.sin τ * Real.cos q
    refine le_of_mul_le_mul_left ?_ (Real.cosh_pos p)
    --> ⊢ Real.cosh p * (Real.sin q * Real.cos τ) ≤ Real.cosh p * (b * Real.sin τ * Real.cos q)
    rw [← a1] at ere; rw [← a2] at eim
    --> eim : Real.cosh p * Real.sin q ≤ r * Real.sin τ;  ere : r * Real.cos τ ≤ Real.sinh p * Real.cos q
    nlinarith only [ere, eim, c0, s0, mul_le_mul_of_nonneg_right hb (mul_pos cq s0).le]
  refine ⟨?_, ?_, fun x => ?_⟩
  --> ⊢ q ≤ τ
  · refine (Real.strictMonoOn_tan.le_iff_le ⟨by linarith, hq⟩ ⟨by linarith, h1⟩).1 ?_
    --> ⊢ Real.tan q ≤ Real.tan τ
    rw [Real.tan_eq_sin_div_cos τ, le_div_iff₀ c0]
    --> ⊢ Real.tan q * Real.cos τ ≤ Real.sin τ
    simpa using key 1 (by simpa using (Real.sinh_lt_cosh p).le)
  --> ⊢ q * Real.cos τ ≤ p * Real.sin τ
  · refine le_trans (by gcongr; exact Real.le_tan q0 hq) (key p ?_)
    --> ⊢ Real.sinh p ≤ p * Real.cosh p
    obtain ⟨u, hu, h⟩ := exists_hasDerivAt_eq_slope Real.sinh Real.cosh p0 Real.continuous_sinh.continuousOn fun x _ => Real.hasDerivAt_sinh x
    --> u : ℝ;  hu : u ∈ Set.Ioo 0 p;  h : Real.cosh u = (Real.sinh p - Real.sinh 0) / (p - 0)
    have : Real.cosh u ≤ Real.cosh p := Real.cosh_le_cosh.2 (abs_le_abs_of_nonneg hu.1.le hu.2.le)
    rwa [h, Real.sinh_zero, sub_zero, sub_zero, div_le_iff₀' p0] at this
  --> x : ℝ
  have n2 : ‖croot t‖ ^ 2 = ‖1 + e ^ 2‖ := by rw [← sq2, norm_pow]
  have n0 : 0 < ‖croot t‖ := norm_pos_iff.2 sne
  have low : (1 + r ^ 2) * Real.cos τ ^ 2 ≤ ‖croot t‖ ^ 2 := by
    have a := Complex.re_le_norm ((1 + e ^ 2) * (starRingEnd ℂ) e)
    --> a : ((1 + e ^ 2) * (starRingEnd ℂ) e).re ≤ ‖(1 + e ^ 2) * (starRingEnd ℂ) e‖
    have b : ((1 + e ^ 2) * (starRingEnd ℂ) e).re = (1 + r ^ 2) * e.re := by
      rw [← ne, Complex.sq_norm, Complex.normSq_apply]; simp [sq]; /-> ⊢ (1 + (e.re * e.re - e.im * e.im)) * e.re + (e.re * e.im + e.im * e.re) * e.im = (1 + (e.re * e.re + e.im * e.im)) * e.re -/ ring
    rw [b, norm_mul, Complex.norm_conj, ne, ← n2] at a
    --> a : (1 + r ^ 2) * e.re ≤ ‖croot t‖ ^ 2 * r
    refine le_of_mul_le_mul_right (le_trans ?_ a) r0
    --> ⊢ (1 + r ^ 2) * Real.cos τ ^ 2 * r ≤ (1 + r ^ 2) * e.re
    rw [mul_assoc]; gcongr; /-> ⊢ Real.cos τ ^ 2 * r ≤ e.re -/ nlinarith only [mul_pos r0 c0, c1, ere]
  have up : ‖croot t‖ ≤ 1 + r := le_of_sq_le_sq (by
    --> ⊢ ‖croot t‖ ^ 2 ≤ (1 + r) ^ 2
    have := norm_add_le 1 (e ^ 2); rw [norm_pow, ne, norm_one] at this; nlinarith only [this, n2, r0]) (by positivity)
  have l1 : Real.cos τ ≤ ‖croot t‖ := le_of_sq_le_sq (by nlinarith only [low, sq_nonneg (r * Real.cos τ)]) n0.le
  have l2 : r * Real.cos τ ≤ ‖croot t‖ := le_of_sq_le_sq (by nlinarith only [low, sq_nonneg (Real.cos τ)]) n0.le
  rw [norm_div, ne]
  --> ⊢ r / ‖croot t‖ * Real.exp (-|p - x|) ≤ 3 / Real.cos τ ^ 2 * Real.exp (-|t.re - x|)
  rcases abs_choice (t.re - x) with h | h <;> rw [h]
  --> h : |t.re - x| = t.re - x
  --> ⊢ r / ‖croot t‖ * Real.exp (-|p - x|) ≤ 3 / Real.cos τ ^ 2 * Real.exp (-(t.re - x))
  · have : r * Real.cos τ ≤ Real.exp p := ep ▸ le_trans (by simp only [Complex.add_re]; linarith) (Complex.re_le_norm _)
    calc _ ≤ r / (r * Real.cos τ) * Real.exp (x - p) := by gcongr; /-> ⊢ -|p - x| ≤ x - p -/ linarith [le_abs_self (p - x)]
      _ ≤ r / (r * Real.cos τ) * (Real.exp x / (r * Real.cos τ)) := by rw [Real.exp_sub]; /-> ⊢ r / (r * Real.cos τ) * (Real.exp x / Real.exp p) ≤ r / (r * Real.cos τ) * (Real.exp x / (r * Real.cos τ)) -/ gcongr
      _ = 1 / Real.cos τ ^ 2 * Real.exp (-(t.re - x)) := by rw [neg_sub, Real.exp_sub, ← hr]; /-> ⊢ r / (r * Real.cos τ) * (Real.exp x / (r * Real.cos τ)) = 1 / Real.cos τ ^ 2 * (Real.exp x / r) -/ field_simp
      _ ≤ _ := by gcongr; /-> ⊢ 1 ≤ 3 -/ norm_num
  --> h : |t.re - x| = -(t.re - x)
  --> ⊢ r / ‖croot t‖ * Real.exp (-|p - x|) ≤ 3 / Real.cos τ ^ 2 * Real.exp (- -(t.re - x))
  · have : Real.exp p ≤ 3 * ‖croot t‖ / Real.cos τ ^ 2 := by
      have a := norm_add_le e (croot t)
      --> a : ‖e + croot t‖ ≤ ‖e‖ + ‖croot t‖
      rw [ne, ← ep] at a
      --> a : Real.exp p ≤ r + ‖croot t‖
      have b : Real.exp p * Real.cos τ ≤ 3 * ‖croot t‖ := by nlinarith only [a, up, l1, l2, c0]
      rw [le_div_iff₀ (by positivity)]; /-> ⊢ Real.exp p * Real.cos τ ^ 2 ≤ 3 * ‖croot t‖ -/ nlinarith only [b, c1, mul_pos (Real.exp_pos p) c0]
    calc _ ≤ r / ‖croot t‖ * Real.exp (p - x) := by gcongr; /-> ⊢ -|p - x| ≤ p - x -/ exact neg_abs_le _
      _ ≤ r / ‖croot t‖ * (3 * ‖croot t‖ / Real.cos τ ^ 2 / Real.exp x) := by rw [Real.exp_sub]; /-> ⊢ r / ‖croot t‖ * (Real.exp p / Real.exp x) ≤ r / ‖croot t‖ * (3 * ‖croot t‖ / Real.cos τ ^ 2 / Real.exp x) -/ gcongr
      _ = _ := by rw [neg_neg, Real.exp_sub, ← hr]; /-> ⊢ r / ‖croot t‖ * (3 * ‖croot t‖ / Real.cos τ ^ 2 / Real.exp x) = 3 / Real.cos τ ^ 2 * (r / Real.exp x) -/ field_simp

lemma lattice_sum (x : ℝ) {h : ℝ} (hh : 0 < h) : ∃ (b : ℤ → ℝ) (s : ℝ),
    HasSum b s ∧ s ≤ 2 * Real.exp h / (1 - Real.exp (-h)) ∧ ∀ j : ℤ, Real.exp (-|h * j - x|) ≤ b j := by
  have q1 : Real.exp (-h) < 1 := Real.exp_lt_one_iff.2 (by linarith)
  have geo := (hasSum_geometric_of_lt_one (Real.exp_pos _).le q1).mul_left (Real.exp h)
  --> geo : HasSum (fun i => Real.exp h * Real.exp (-h) ^ i) (Real.exp h * (1 - Real.exp (-h))⁻¹)
  have tot := HasSum.of_nat_of_neg (f := fun n : ℤ => Real.exp h * Real.exp (-h) ^ n.natAbs) (by simpa using geo) (by simpa using geo)
  --> tot : HasSum (fun n => Real.exp h * Real.exp (-h) ^ n.natAbs) (Real.exp h * (1 - Real.exp (-h))⁻¹ + Real.exp h * (1 - Real.exp (-h))⁻¹ - Real.exp h * Real.exp (-h) ^ Int.natAbs 0)
  refine ⟨_, _, (Equiv.subRight ⌊x / h⌋).hasSum_iff.2 tot, ?_, fun j => ?_⟩
  --> ⊢ Real.exp h * (1 - Real.exp (-h))⁻¹ + Real.exp h * (1 - Real.exp (-h))⁻¹ - Real.exp h * Real.exp (-h) ^ Int.natAbs 0 ≤ …
  · simp only [Int.natAbs_zero, pow_zero, div_eq_mul_inv]; /-> ⊢ … - Real.exp h * 1 ≤ 2 * Real.exp h * (1 - Real.exp (-h))⁻¹ -/ linarith [Real.exp_pos h]
  --> j : ℤ
  --> ⊢ Real.exp (-|h * ↑j - x|) ≤ ((fun n => Real.exp h * Real.exp (-h) ^ n.natAbs) ∘ ⇑(Equiv.subRight ⌊x / h⌋)) j
  simp only [Function.comp, Equiv.subRight_apply, ← Real.exp_nat_mul, ← Real.exp_add, Real.exp_le_exp, Nat.cast_natAbs]
  --> ⊢ -|h * ↑j - x| ≤ h + ↑|j - ⌊x / h⌋| * -h
  push_cast
  --> ⊢ -|h * ↑j - x| ≤ h + |↑j - ↑⌊x / h⌋| * -h
  have a := (le_div_iff₀ hh).1 (Int.floor_le (x / h))
  --> a : ↑⌊x / h⌋ * h ≤ x
  have b := (div_lt_iff₀ hh).1 (Int.lt_floor_add_one (x / h))
  --> b : x < (↑⌊x / h⌋ + 1) * h
  have : |h * j - x| ≤ h + |(j : ℝ) - ⌊x / h⌋| * h := by
    rw [abs_le]; /-> ⊢ -(h + |↑j - ↑⌊x / h⌋| * h) ≤ h * ↑j - x ∧ h * ↑j - x ≤ h + |↑j - ↑⌊x / h⌋| * h -/ constructor <;> nlinarith [le_abs_self ((j : ℝ) - ⌊x / h⌋), neg_abs_le ((j : ℝ) - ⌊x / h⌋)]
  rcases abs_choice ((j : ℝ) - ⌊x / h⌋) with e | e <;> rw [e] <;> linarith [le_abs_self (h * j - x), neg_abs_le (h * j - x)]

end PBD

/-! ## 3. The free energy and the norm of the transfer operator -/

namespace PBD
open MeasureTheory Filter Topology Finset Numerics
open scoped ENNReal

@[simp] lemma cut_eq (x : ℝ) (k : ℕ) : cut x k = x := add_sub_cancel_right _ _
@[simp] lemma thin_eq (x : ℝ) (k : ℕ) : thin x k = x := add_sub_cancel_right _ _
@[simp] lemma rough_eq (x : ℝ) : rough x = x := cut_eq _ _

variable [H : Fact Facts]

lemma temp_pos : 0 < pTemp := H.out.1.1
lemma cc_pos : 0 < cc := H.out.1.2.1
lemma dd_pos : 0 < dd := H.out.1.2.2.1
lemma aa_pos : 0 < aa := H.out.1.2.2.2.1
lemma rho_nonneg : 0 ≤ rho := H.out.1.2.2.2.2.1
lemma al_pos : 0 < al := H.out.1.2.2.2.2.2

lemma mu_pos (x : ℝ) : 0 < mu x := Real.exp_pos _
lemma mu_le_one (x : ℝ) : mu x ≤ 1 :=
  Real.exp_le_one_iff.2 (mul_nonpos_of_nonpos_of_nonneg (neg_nonpos.2 dd_pos.le) (sq_nonneg _))
lemma ker_pos (x y : ℝ) : 0 < Numerics.ker x y := Real.exp_pos _
lemma ker_symm (x y : ℝ) : Numerics.ker x y = Numerics.ker y x := by unfold Numerics.ker; rw [add_comm x y]; /-> ⊢ Real.exp (-cc * (1 + rho * Real.exp (-al * (y + x))) * (x - y) ^ 2) = Real.exp (-cc * (1 + rho * Real.exp (-al * (y + x))) * (y - x) ^ 2) -/ ring_nf
lemma ker_le (x y : ℝ) : Numerics.ker x y ≤ Real.exp (-cc * (x - y) ^ 2) := by
  have := cc_pos; have := rho_nonneg
  --> this✝ : 0 < cc;  this : 0 ≤ rho
  exact Real.exp_le_exp.2 (by linarith [show 0 ≤ cc * rho * Real.exp (-al * (x + y)) * (x - y) ^ 2 by positivity])
@[fun_prop] lemma mu_cont : Continuous mu := by unfold mu; /-> ⊢ Continuous fun x => Real.exp (-dd * (Real.exp (-aa * x) - 1) ^ 2) -/ fun_prop
@[fun_prop] lemma ker_cont : Continuous fun p : ℝ × ℝ => Numerics.ker p.1 p.2 := by unfold Numerics.ker; /-> ⊢ Continuous fun p => Real.exp (-cc * (1 + rho * Real.exp (-al * (p.1 + p.2))) * (p.1 - p.2) ^ 2) -/ fun_prop

lemma square_le (b d : ℝ) : b * |d| ≤ cc * d ^ 2 + b ^ 2 / (4 * cc) := by
  have := cc_pos
  --> this : 0 < cc
  rw [← sq_abs d, ← sub_le_iff_le_add', le_div_iff₀ (by positivity)]; /-> ⊢ (b * |d| - cc * |d| ^ 2) * (4 * cc) ≤ b ^ 2 -/ nlinarith [sq_nonneg (b - 2 * cc * |d|)]

noncomputable def KK (x y : ℝ) : ℝ≥0∞ := .ofReal (Numerics.ker x y)
noncomputable abbrev MM : Measure ℝ := volume.withDensity fun y => .ofReal (mu y)
noncomputable def TT (f : ℝ → ℝ≥0∞) (x : ℝ) : ℝ≥0∞ := ∫⁻ y, KK x y * f y ∂MM
noncomputable def ZZ (n : ℕ) (x : ℝ) : ℝ≥0∞ := ∫⁻ y : Fin n → ℝ, .ofReal (Real.exp (-energy (Fin.cons x y) / temperature))

@[fun_prop] lemma KK_meas : Measurable fun p : ℝ × ℝ => KK p.1 p.2 := ker_cont.measurable.ennreal_ofReal
lemma KK_symm (x y : ℝ) : KK x y = KK y x := by rw [KK, ker_symm, KK]
lemma TT_meas {f} (hf : Measurable f) : Measurable (TT f) := Measurable.lintegral_prod_right (by fun_prop)

lemma lintegral_MM (f : ℝ → ℝ≥0∞) : ∫⁻ y, f y ∂MM = ∫⁻ y, .ofReal (mu y) * f y :=
  lintegral_withDensity_eq_lintegral_mul_non_measurable _ mu_cont.measurable.ennreal_ofReal (by simp) _

lemma lintegral_env {f : ℝ → ℝ} {C x A : ℝ} (hA : 0 < A) (hC : 0 ≤ C) (h : ∀ y, mu y * f y ≤ C * Real.exp (-(|y - x| / A))) :
    ∫⁻ y, .ofReal (f y) ∂MM ≤ .ofReal (C * (2 * A)) := by
  rw [lintegral_MM, ← integral_env x hA, ← integral_const_mul,
    ofReal_integral_eq_lintegral_ofReal ((integrable_env x hA).const_mul C) (.of_forall fun y => by simp only [Pi.zero_apply]; /-> y : ℝ  ⊢ 0 ≤ C * Real.exp (-(|y - x| / A)) -/ positivity)]
  --> ⊢ ∫⁻ (y : ℝ), ENNReal.ofReal (mu y) * ENNReal.ofReal (f y) ≤ ∫⁻ (x_1 : ℝ), ENNReal.ofReal (C * Real.exp (-(|x_1 - x| / A)))
  exact lintegral_mono fun y => by rw [← ENNReal.ofReal_mul (mu_pos y).le]; /-> y : ℝ  ⊢ ENNReal.ofReal (mu y * f y) ≤ ENNReal.ofReal (C * Real.exp (-(|y - x| / A))) -/ exact ENNReal.ofReal_le_ofReal (h y)

lemma weight_cont (n : ℕ) (x : ℝ) : Continuous fun y : Fin n → ℝ => Real.exp (-energy (Fin.cons x y) / temperature) := by
  have : Continuous (energy (n := n)) := by unfold energy bond stacking; /-> ⊢ Continuous fun y => ∑ i, (depth * (Real.exp (-steepness * y i.succ) - 1) ^ 2 + spring / 2 * (1 + stiffening * Real.exp (-decay * (y i.castSucc + y i.succ))) * (y i.castSucc - y i.succ) ^ 2) -/ fun_prop
  have : Continuous fun y : Fin n → ℝ => energy (Fin.cons x y) := this.comp (continuous_const.finCons continuous_id)
  fun_prop

lemma partition_eq (n : ℕ) : partitionFunction n = (ZZ n 0).toReal :=
  integral_eq_lintegral_of_nonneg_ae (.of_forall fun _ => (Real.exp_pos _).le) (weight_cont n 0).aestronglyMeasurable

lemma ZZ_zero (x : ℝ) : ZZ 0 x = 1 := by simp [ZZ, energy, volume_pi]

lemma ZZ_succ (n : ℕ) (x : ℝ) : ZZ (n + 1) x
    = ∫⁻ z, .ofReal (Real.exp (-cc * (1 + stiffening * Real.exp (-al * (x + z))) * (x - z) ^ 2)) * ZZ n z ∂MM := by
  have e1 : temperature = pTemp := by norm_num [temperature, pTemp]
  have e2 : depth = pDepth := by norm_num [depth, pDepth]
  have e3 : steepness = aa := by norm_num [steepness, aa]
  have e4 : spring = pSpring := by norm_num [spring, pSpring]
  have e5 : decay = al := by norm_num [decay, al]
  have m := (weight_cont (n + 1) x).measurable.ennreal_ofReal
  --> m : Measurable fun x_1 => ENNReal.ofReal (Real.exp (-energy (Fin.cons x x_1) / temperature))
  have p := (volume_preserving_piFinSuccAbove (fun _ : Fin (n + 1) => ℝ) 0).symm
  --> p : MeasurePreserving (⇑(MeasurableEquiv.piFinSuccAbove (fun x => ℝ) 0).symm) volume volume
  rw [ZZ, ← p.lintegral_comp m, lintegral_MM]
  --> ⊢ ∫⁻ (a : ℝ × (Fin n → ℝ)), ENNReal.ofReal (Real.exp (-energy (Fin.cons x ((MeasurableEquiv.piFinSuccAbove (fun x => ℝ) 0).symm a)) / temperature)) ∂volume = ∫⁻ (y : ℝ), ENNReal.ofReal (mu y) * (ENNReal.ofReal (Real.exp (-cc * (1 + stiffening * Real.exp (-al * (x + y))) * (x - y) ^ 2)) * ZZ n y)
  refine (lintegral_prod _ (m.comp p.measurable).aemeasurable).trans (lintegral_congr fun z => ?_)
  --> z : ℝ
  --> ⊢ ∫⁻ (y : Fin n → ℝ), ((fun x_1 => ENNReal.ofReal (Real.exp (-energy (Fin.cons x x_1) / temperature))) ∘ ⇑…) (z, y) ∂volume = ENNReal.ofReal (mu z) * (ENNReal.ofReal (Real.exp (-cc * (1 + stiffening * Real.exp (-al * (x + z))) * (x - z) ^ 2)) * ZZ n z)
  rw [← mul_assoc, ZZ, ← lintegral_const_mul _ (weight_cont n z).measurable.ennreal_ofReal]
  --> ⊢ … = ∫⁻ (a : Fin n → ℝ), ENNReal.ofReal (mu z) * … * ENNReal.ofReal (Real.exp (-energy (Fin.cons z a) / temperature)) ∂volume
  refine lintegral_congr fun y => ?_
  --> y : Fin n → ℝ  ⊢ … = … * ENNReal.ofReal (Real.exp (-energy (Fin.cons z y) / temperature))
  have : (MeasurableEquiv.piFinSuccAbove (fun _ : Fin (n + 1) => ℝ) 0).symm (z, y) = Fin.cons z y := by
    simp [MeasurableEquiv.piFinSuccAbove, Fin.consEquiv]
  --> this : (MeasurableEquiv.piFinSuccAbove (fun x => ℝ) 0).symm (z, y) = Fin.cons z y
  have e : energy (Fin.cons x (Fin.cons z y)) = bond z + stacking x z + energy (Fin.cons z y) := by
    simp [energy, Fin.sum_univ_succ]
  simp only [Function.comp, this, e, mu, ← ENNReal.ofReal_mul (Real.exp_pos _).le, ← Real.exp_add]
  --> ⊢ ENNReal.ofReal (Real.exp (-(bond z + stacking x z + energy (Fin.cons z y)) / temperature)) = ENNReal.ofReal (Real.exp (-dd * (Real.exp (-aa * z) - 1) ^ 2 + … * (x - z) ^ 2 + -energy (Fin.cons z y) / temperature))
  congr 2
  --> ⊢ … / temperature = … + …
  simp only [bond, stacking, e1, e2, e3, e4, e5, cc, dd]; /-> ⊢ -(pDepth * (Real.exp (-aa * z) - 1) ^ 2 + pSpring / 2 * … * (x - z) ^ 2 + energy (Fin.cons z y)) / pTemp = -(pDepth / pTemp) * (Real.exp (-aa * z) - 1) ^ 2 + -(pSpring / 2 / pTemp) * (1 + stiffening * Real.exp (-al * (x + z))) * (x - z) ^ 2 + -energy (Fin.cons z y) / pTemp -/ ring

lemma ZZ_le (n : ℕ) (x : ℝ) : ZZ (n + 1) x ≤ TT (ZZ n) x := by
  have : rho ≤ stiffening := by norm_num [rho, stiffening]
  have := cc_pos
  --> this : 0 < cc
  rw [ZZ_succ]; simp only [TT, KK, Numerics.ker, neg_mul]; /-> ⊢ ∫⁻ (z : ℝ), ENNReal.ofReal (Real.exp (-(cc * (1 + stiffening * Real.exp (-(al * (x + z)))) * (x - z) ^ 2))) * ZZ n z ∂MM ≤ ∫⁻ (y : ℝ), ENNReal.ofReal (Real.exp (-(cc * (1 + rho * Real.exp (-(al * (x + y)))) * (x - y) ^ 2))) * ZZ n y ∂MM -/ gcongr

noncomputable def CC : ℝ := 2 * Real.exp (2 ^ 2 / (4 * cc))
lemma CC_pos : 0 < CC := by unfold CC; /-> ⊢ 0 < 2 * Real.exp (2 ^ 2 / (4 * cc)) -/ positivity

lemma TT_exp {b : ℝ} (hb : 0 ≤ b) (x : ℝ) : TT (fun y => .ofReal (b * Real.exp |y|)) x ≤ .ofReal (b * CC * Real.exp |x|) := by
  simp only [TT, KK, ← ENNReal.ofReal_mul (ker_pos _ _).le]
  --> ⊢ ∫⁻ (y : ℝ), ENNReal.ofReal (Numerics.ker x y * (b * Real.exp |y|)) ∂MM ≤ …
  refine (lintegral_env (C := b * (Real.exp (2 ^ 2 / (4 * cc)) * Real.exp |x|)) (x := x) one_pos (by positivity) fun y => ?_).trans_eq
    (by unfold CC; /-> ⊢ ENNReal.ofReal (b * (Real.exp (2 ^ 2 / (4 * cc)) * Real.exp |x|) * (2 * 1)) = ENNReal.ofReal (b * (2 * Real.exp (2 ^ 2 / (4 * cc))) * Real.exp |x|) -/ ring_nf)
  --> y : ℝ  ⊢ mu y * … ≤ b * (Real.exp (2 ^ 2 / (4 * cc)) * Real.exp |x|) * Real.exp (-(|y - x| / 1))
  have := ker_pos x y
  --> this : 0 < Numerics.ker x y
  calc _ ≤ 1 * (Real.exp (-cc * (x - y) ^ 2) * (b * Real.exp |y|)) := by gcongr; /-> ⊢ mu y ≤ 1 -/ exacts [mu_le_one y, ker_le x y]
    _ ≤ _ := by
      rw [one_mul, mul_left_comm, mul_assoc b]; simp only [← Real.exp_add]; gcongr b * Real.exp ?_
      --> ⊢ -cc * (x - y) ^ 2 + |y| ≤ 2 ^ 2 / (4 * cc) + |x| + -(|y - x| / 1)
      linarith [square_le 2 (y - x), abs_sub_abs_le_abs_sub y x]

lemma ZZ_step {n : ℕ} {f} (hf : Measurable f) {b : ℝ} (hb : 0 ≤ b) (h : ∀ x, ZZ n x ≤ f x + .ofReal (b * CC ^ n * Real.exp |x|)) (x : ℝ) :
    ZZ (n + 1) x ≤ TT f x + .ofReal (b * CC ^ (n + 1) * Real.exp |x|) := by
  rw [pow_succ, ← mul_assoc]
  --> ⊢ ZZ (n + 1) x ≤ TT f x + ENNReal.ofReal (b * CC ^ n * CC * Real.exp |x|)
  refine (ZZ_le n x).trans (le_trans ?_ (add_le_add le_rfl (TT_exp (mul_nonneg hb (pow_pos CC_pos n).le) x)))
  --> ⊢ TT (ZZ n) x ≤ TT f x + TT (fun y => ENNReal.ofReal (b * CC ^ n * Real.exp |y|)) x
  simp only [TT]; rw [← lintegral_add_left (by fun_prop)]
  --> ⊢ ∫⁻ (y : ℝ), KK x y * ZZ n y ∂MM ≤ ∫⁻ (a : ℝ), KK x a * f a + KK x a * ENNReal.ofReal (b * CC ^ n * Real.exp |a|) ∂MM
  exact lintegral_mono fun y => by rw [← mul_add]; gcongr; /-> y : ℝ  ⊢ ZZ n y ≤ f y + ENNReal.ofReal (b * CC ^ n * Real.exp |y|) -/ exact h y

lemma ZZ_ne_top (n : ℕ) : ZZ n 0 ≠ ∞ := by
  have : ∀ x, ZZ n x ≤ 0 + .ofReal (1 * CC ^ n * Real.exp |x|) := by
    induction n with
    --> ⊢ ∀ (x : ℝ), ZZ 0 x ≤ 0 + ENNReal.ofReal (1 * CC ^ 0 * Real.exp |x|)
    | zero => simp [ZZ_zero]
    --> ih : ∀ (x : ℝ), ZZ n x ≤ 0 + ENNReal.ofReal (1 * CC ^ n * Real.exp |x|)
    --> ⊢ ∀ (x : ℝ), ZZ (n + 1) x ≤ 0 + ENNReal.ofReal (1 * CC ^ (n + 1) * Real.exp |x|)
    | succ n ih => simpa [TT] using ZZ_step measurable_const zero_le_one ih
  exact ne_top_of_le_ne_top (by simp) (this 0)

lemma exp_claim (b : ℝ) (n : ℕ) : Real.exp (-(n * b) / temperature) = Real.exp (-b / pTemp) ^ n := by
  rw [← Real.exp_nat_mul, show temperature = pTemp by norm_num [temperature, pTemp]]; /-> ⊢ Real.exp (-(↑n * b) / pTemp) = Real.exp (↑n * (-b / pTemp)) -/ ring_nf

theorem claim_of_opLe {q b : ℝ} (q0 : 0 ≤ q) (h : OpLe KK MM MM (.ofReal q)) (hq : q < Real.exp (-b / pTemp) ^ 2) : Claim b := by
  have C0 := CC_pos
  --> C0 : 0 < CC
  have split : ∀ R n, ∃ f, Measurable f ∧ ∫⁻ y, f y ^ 2 ∂MM ≤ .ofReal (q ^ n * (2 * R))
      ∧ ∀ x, ZZ n x ≤ f x + .ofReal (Real.exp (-R) * CC ^ n * Real.exp |x|) := fun R n => by
    --> R : ℝ;  n : ℕ
    --> ⊢ ∃ f, Measurable f ∧ ∫⁻ (y : ℝ), f y ^ 2 ∂MM ≤ ENNReal.ofReal (q ^ n * (2 * R)) ∧ ∀ (x : ℝ), ZZ n x ≤ f x + ENNReal.ofReal (Real.exp (-R) * CC ^ n * Real.exp |x|)
    induction n with
    | zero =>
      --> ⊢ ∃ f, Measurable f ∧ ∫⁻ (y : ℝ), f y ^ 2 ∂MM ≤ ENNReal.ofReal (q ^ 0 * (2 * R)) ∧ ∀ (x : ℝ), ZZ 0 x ≤ f x + ENNReal.ofReal (Real.exp (-R) * CC ^ 0 * Real.exp |x|)
      refine ⟨(Set.Icc (-R) R).indicator 1, measurable_one.indicator measurableSet_Icc, ?_, fun x => ?_⟩
      --> ⊢ ∫⁻ (y : ℝ), (Set.Icc (-R) R).indicator 1 y ^ 2 ∂MM ≤ ENNReal.ofReal (q ^ 0 * (2 * R))
      · rw [lintegral_MM, show q ^ 0 * (2 * R) = R - -R by ring, ← Real.volume_Icc, ← lintegral_indicator_one measurableSet_Icc]
        --> ⊢ ∫⁻ (y : ℝ), ENNReal.ofReal (mu y) * (Set.Icc (-R) R).indicator 1 y ^ 2 ≤ ∫⁻ (a : ℝ), (Set.Icc (-R) R).indicator 1 a
        exact lintegral_mono fun y => by by_cases hy : y ∈ Set.Icc (-R) R <;> simp [hy, mu_le_one]
      --> x : ℝ
      --> ⊢ ZZ 0 x ≤ (Set.Icc (-R) R).indicator 1 x + ENNReal.ofReal (Real.exp (-R) * CC ^ 0 * Real.exp |x|)
      · by_cases hx : x ∈ Set.Icc (-R) R <;> simp [hx, ZZ_zero, ← Real.exp_add]
        --> hx : x ∉ Set.Icc (-R) R  ⊢ R ≤ |x|
        exact (not_le.1 fun h => hx (abs_le.1 h)).le
    | succ n ih =>
      --> ih : ∃ f, Measurable f ∧ ∫⁻ (y : ℝ), f y ^ 2 ∂MM ≤ ENNReal.ofReal (q ^ n * (2 * R)) ∧ ∀ (x : ℝ), ZZ n x ≤ f x + ENNReal.ofReal (Real.exp (-R) * CC ^ n * Real.exp |x|)
      --> ⊢ ∃ f, Measurable f ∧ ∫⁻ (y : ℝ), f y ^ 2 ∂MM ≤ ENNReal.ofReal (q ^ (n + 1) * (2 * R)) ∧ ∀ (x : ℝ), ZZ (n + 1) x ≤ f x + ENNReal.ofReal (Real.exp (-R) * CC ^ (n + 1) * Real.exp |x|)
      obtain ⟨f, hf, h1, h2⟩ := ih
      --> f : ℝ → ℝ≥0∞;  hf : Measurable f;  h1 : ∫⁻ (y : ℝ), f y ^ 2 ∂MM ≤ ENNReal.ofReal (q ^ n * (2 * R))
      --> h2 : ∀ (x : ℝ), ZZ n x ≤ f x + ENNReal.ofReal (Real.exp (-R) * CC ^ n * Real.exp |x|)
      refine ⟨TT f, TT_meas hf, (h f hf).trans ?_, ZZ_step hf (Real.exp_pos _).le h2⟩
      --> ⊢ ENNReal.ofReal q * ∫⁻ (y : ℝ), f y ^ 2 ∂MM ≤ ENNReal.ofReal (q ^ (n + 1) * (2 * R))
      rw [pow_succ' q, mul_assoc, ENNReal.ofReal_mul q0]; /-> ⊢ ENNReal.ofReal q * ∫⁻ (y : ℝ), f y ^ 2 ∂MM ≤ ENNReal.ofReal q * ENNReal.ofReal (q ^ n * (2 * R)) -/ gcongr
  unfold Claim; simp only [exp_claim]
  --> ⊢ ∀ᶠ (n : ℕ) in atTop, partitionFunction n ≤ Real.exp (-b / pTemp) ^ n
  have L0 := Real.exp_pos (-b / pTemp)
  --> L0 : 0 < Real.exp (-b / pTemp)
  generalize Real.exp (-b / pTemp) = L at *
  --> L : ℝ;  hq : q < L ^ 2;  L0 : 0 < L  ⊢ ∀ᶠ (n : ℕ) in atTop, partitionFunction n ≤ L ^ n
  have r0 : 0 ≤ q / L ^ 2 := by positivity
  have r1 : q / L ^ 2 < 1 := (div_lt_one (by positivity)).2 hq
  have lim := (((tendsto_self_mul_const_pow_of_lt_one r0 r1).mul_const (Real.log (CC / L))).add
    ((tendsto_pow_atTop_nhds_zero_of_lt_one r0 r1).mul_const (Real.log (CC / L) + Real.log 2))).const_mul (8 * CC)
  --> lim : Tendsto (fun x => 8 * CC * (↑x * (q / L ^ 2) ^ x * Real.log (CC / L) + (q / L ^ 2) ^ x * (Real.log (CC / L) + Real.log 2))) atTop (𝓝 (8 * CC * (0 * Real.log (CC / L) + 0 * (Real.log (CC / L) + Real.log 2))))
  rw [← map_add_atTop_eq_nat 1, eventually_map]
  --> ⊢ ∀ᶠ (a : ℕ) in atTop, partitionFunction (a + 1) ≤ L ^ (a + 1)
  filter_upwards [lim.eventually_le_const (u := L ^ 2) (by simp; positivity)] with n hn
  --> n : ℕ
  --> hn : 8 * CC * (↑n * (q / L ^ 2) ^ n * Real.log (CC / L) + (q / L ^ 2) ^ n * (Real.log (CC / L) + Real.log 2)) ≤ L ^ 2
  --> ⊢ partitionFunction (n + 1) ≤ L ^ (n + 1)
  obtain ⟨f, hf, h1, h2⟩ := split ((n + 1 : ℕ) * Real.log (CC / L) + Real.log 2) n
  --> f : ℝ → ℝ≥0∞;  hf : Measurable f
  --> h1 : ∫⁻ (y : ℝ), f y ^ 2 ∂MM ≤ ENNReal.ofReal (q ^ n * (2 * (↑(n + 1) * Real.log (CC / L) + Real.log 2)))
  --> h2 : ∀ (x : ℝ), ZZ n x ≤ f x + ENNReal.ofReal (Real.exp (-(↑(n + 1) * Real.log (CC / L) + Real.log 2)) * CC ^ n * Real.exp |x|)
  rw [partition_eq]
  --> ⊢ (ZZ (n + 1) 0).toReal ≤ L ^ (n + 1)
  refine ENNReal.toReal_le_of_le_ofReal (by positivity) ((ZZ_step hf (Real.exp_pos _).le h2 0).trans ?_)
  --> ⊢ TT f 0 + ENNReal.ofReal (Real.exp (-(↑(n + 1) * Real.log (CC / L) + Real.log 2)) * CC ^ (n + 1) * Real.exp |0|) ≤ ENNReal.ofReal (L ^ (n + 1))
  rw [← add_halves (L ^ (n + 1)), ENNReal.ofReal_add (by positivity) (by positivity)]
  --> ⊢ … ≤ ENNReal.ofReal (L ^ (n + 1) / 2) + ENNReal.ofReal (L ^ (n + 1) / 2)
  refine add_le_add ((ENNReal.pow_le_pow_left_iff two_ne_zero).1 ((cauchy MM (by fun_prop) hf).trans ?_)) (ENNReal.ofReal_le_ofReal (le_of_eq ?_))
  --> ⊢ (∫⁻ (x : ℝ), KK 0 x ^ 2 ∂MM) * ∫⁻ (x : ℝ), f x ^ 2 ∂MM ≤ ENNReal.ofReal (L ^ (n + 1) / 2) ^ 2
  · have k : ∫⁻ y, KK 0 y ^ 2 ∂MM ≤ .ofReal CC := le_trans (lintegral_mono fun y => by
      --> y : ℝ  ⊢ KK 0 y ^ 2 ≤ KK 0 y * (fun y => ENNReal.ofReal (1 * Real.exp |y|)) y
      rw [sq]; refine mul_le_mul_right (ENNReal.ofReal_le_ofReal ((ker_le 0 y).trans ?_)) _
      --> ⊢ Real.exp (-cc * (0 - y) ^ 2) ≤ 1 * Real.exp |y|
      rw [one_mul]; gcongr; nlinarith [cc_pos, sq_nonneg (0 - y), abs_nonneg y]) ((TT_exp zero_le_one 0).trans_eq (by simp))
    refine (mul_le_mul' k h1).trans ?_
    --> ⊢ ENNReal.ofReal CC * ENNReal.ofReal (q ^ n * (2 * (↑(n + 1) * Real.log (CC / L) + Real.log 2))) ≤ …
    rw [← ENNReal.ofReal_mul C0.le, ← ENNReal.ofReal_pow (by positivity)]
    --> ⊢ ENNReal.ofReal (CC * …) ≤ ENNReal.ofReal ((L ^ (n + 1) / 2) ^ 2)
    refine ENNReal.ofReal_le_ofReal (le_of_eq_of_le ?_ ((mul_le_mul_of_nonneg_right hn (by positivity : 0 ≤ (L ^ 2) ^ n / 4)).trans_eq (by ring)))
    --> ⊢ CC * … = 8 * CC * (↑n * (q / L ^ 2) ^ n * Real.log (CC / L) + (q / L ^ 2) ^ n * (Real.log (CC / L) + Real.log 2)) * ((L ^ 2) ^ n / 4)
    rw [div_pow]; push_cast; field_simp; /-> ⊢ q ^ n * 2 * ((↑n + 1) * Real.log (CC / L) + Real.log 2) * 4 = q ^ n * 8 * (↑n * Real.log (CC / L) + (Real.log (CC / L) + Real.log 2)) -/ ring
  --> ⊢ Real.exp (-(↑(n + 1) * Real.log (CC / L) + Real.log 2)) * CC ^ (n + 1) * Real.exp |0| = L ^ (n + 1) / 2
  · rw [Real.exp_neg, Real.exp_add, Real.exp_nat_mul, Real.exp_log (by positivity), Real.exp_log two_pos, div_pow]; simp; /-> ⊢ 2⁻¹ * (L ^ (n + 1) / CC ^ (n + 1)) * CC ^ (n + 1) = L ^ (n + 1) / 2 -/ field_simp

lemma doubling {a : ℕ → ℝ} {B q : ℝ} (q0 : 0 < q) (a0 : 0 ≤ a 0) (h : ∀ n, a n ^ 2 ≤ a 0 * a (n + n))
    (hB : ∀ᶠ n in atTop, a n ≤ B * q ^ n) : a 1 ≤ q * a 0 := by
  rcases a0.eq_or_lt with e | a0
  --> e : 0 = a 0
  · have := h 1; rw [← e] at this ⊢; /-> this : a 1 ^ 2 ≤ 0 * a (1 + 1)  ⊢ a 1 ≤ q * 0 -/ nlinarith
  --> a0 : 0 < a 0
  by_contra! hlt
  --> hlt : q * a 0 < a 1  ⊢ False
  obtain ⟨r, r1, hr⟩ : ∃ r, 1 < r ∧ a 1 = a 0 * (r * q) := ⟨a 1 / (q * a 0), (one_lt_div (by positivity)).2 hlt, by field_simp⟩
  have big : ∀ k, a 0 * (r * q) ^ 2 ^ k ≤ a (2 ^ k) := fun k => by
    --> k : ℕ  ⊢ a 0 * (r * q) ^ 2 ^ k ≤ a (2 ^ k)
    induction k with
    --> ⊢ a 0 * (r * q) ^ 2 ^ 0 ≤ a (2 ^ 0)
    | zero => simp [hr]
    | succ k ih =>
      --> ih : a 0 * (r * q) ^ 2 ^ k ≤ a (2 ^ k)  ⊢ a 0 * (r * q) ^ 2 ^ (k + 1) ≤ a (2 ^ (k + 1))
      rw [Nat.two_pow_succ]
      --> ⊢ a 0 * (r * q) ^ (2 ^ k + 2 ^ k) ≤ a (2 ^ k + 2 ^ k)
      exact le_of_mul_le_mul_left (le_of_eq_of_le (by ring) ((pow_le_pow_left₀ (by positivity) ih 2).trans (h _))) a0
  obtain ⟨k, h1, h2⟩ := ((tendsto_pow_atTop_atTop_of_one_lt (one_lt_two (α := ℕ))).eventually
    (hB.and (((tendsto_pow_atTop_atTop_of_one_lt r1).const_mul_atTop a0).eventually_gt_atTop B))).exists
  --> k : ℕ;  h1 : a (2 ^ k) ≤ B * q ^ 2 ^ k;  h2 : B < a 0 * r ^ 2 ^ k
  have := (big k).trans h1
  --> this : a 0 * (r * q) ^ 2 ^ k ≤ B * q ^ 2 ^ k
  rw [mul_pow, ← mul_assoc] at this
  --> this : a 0 * r ^ 2 ^ k * q ^ 2 ^ k ≤ B * q ^ 2 ^ k
  exact h2.not_ge (le_of_mul_le_mul_right this (by positivity))

theorem opLe_of_claim {b : ℝ} (hr : rho = stiffening) (h : Claim b) : OpLe KK MM MM (.ofReal (Real.exp (-b / pTemp) ^ 2)) := by
  have step : ∀ n x, ZZ (n + 1) x = TT (ZZ n) x := fun n x => by rw [ZZ_succ, ← hr]; /-> n : ℕ;  x : ℝ  ⊢ ∫⁻ (z : ℝ), ENNReal.ofReal (Real.exp (-cc * (1 + rho * Real.exp (-al * (x + z))) * (x - z) ^ 2)) * ZZ n z ∂MM = TT (ZZ n) x -/ rfl
  unfold Claim at h; simp only [exp_claim, partition_eq] at h
  --> h : ∀ᶠ (n : ℕ) in atTop, (ZZ n 0).toReal ≤ Real.exp (-b / pTemp) ^ n
  have L0 := Real.exp_pos (-b / pTemp)
  --> L0 : 0 < Real.exp (-b / pTemp)
  generalize Real.exp (-b / pTemp) = L at *
  --> L : ℝ;  h : ∀ᶠ (n : ℕ) in atTop, (ZZ n 0).toReal ≤ L ^ n;  L0 : 0 < L
  --> ⊢ OpLe KK MM MM (ENNReal.ofReal (L ^ 2))
  have nice : ∀ f (k : ℕ), Measurable f → (∀ x, f x ≤ k * KK 0 x) →
      ∫⁻ x, TT f x ^ 2 ∂MM ≤ .ofReal (L ^ 2) * ∫⁻ x, f x ^ 2 ∂MM := fun f k hf hk => by
    --> f : ℝ → ℝ≥0∞;  k : ℕ;  hf : Measurable f;  hk : ∀ (x : ℝ), f x ≤ ↑k * KK 0 x
    --> ⊢ ∫⁻ (x : ℝ), TT f x ^ 2 ∂MM ≤ ENNReal.ofReal (L ^ 2) * ∫⁻ (x : ℝ), f x ^ 2 ∂MM
    have m : ∀ n, Measurable (TT^[n] f) := fun n => by
      --> n : ℕ  ⊢ Measurable (TT^[n] f)
      induction n with
      --> ⊢ Measurable (TT^[0] f)
      | zero => exact hf
      --> ih : Measurable (TT^[n] f)  ⊢ Measurable (TT^[n + 1] f)
      | succ n ih => rw [Function.iterate_succ_apply']; /-> ⊢ Measurable (TT (TT^[n] f)) -/ exact TT_meas ih
    have le : ∀ n x, TT^[n] f x ≤ k * ZZ n x := fun n => by
      --> n : ℕ  ⊢ ∀ (x : ℝ), TT^[n] f x ≤ ↑k * ZZ n x
      induction n with
      | zero =>
        --> ⊢ ∀ (x : ℝ), TT^[0] f x ≤ ↑k * ZZ 0 x
        refine fun x => (hk x).trans ?_
        --> x : ℝ  ⊢ ↑k * KK 0 x ≤ ↑k * ZZ 0 x
        rw [ZZ_zero]; gcongr
        --> ⊢ KK 0 x ≤ 1
        exact ENNReal.ofReal_le_one.2 ((ker_le _ _).trans (Real.exp_le_one_iff.2 (by nlinarith [cc_pos, sq_nonneg (0 - x)])))
      | succ n ih =>
        --> ih : ∀ (x : ℝ), TT^[n] f x ≤ ↑k * ZZ n x  ⊢ ∀ (x : ℝ), TT^[n + 1] f x ≤ ↑k * ZZ (n + 1) x
        intro x
        --> x : ℝ
        rw [Function.iterate_succ_apply', step, TT, TT, ← lintegral_const_mul' _ _ (by simp)]
        --> ⊢ ∫⁻ (y : ℝ), KK x y * TT^[n] f y ∂MM ≤ ∫⁻ (a : ℝ), ↑k * (KK x a * ZZ n a) ∂MM
        exact lintegral_mono fun y => by rw [mul_left_comm]; gcongr; /-> y : ℝ  ⊢ TT^[n] f y ≤ ↑k * ZZ n y -/ exact ih y
    have move : ∀ i j, ∫⁻ x, TT^[i] f x * TT^[j] f x ∂MM = ∫⁻ x, f x * TT^[i + j] f x ∂MM := fun i => by
      --> i : ℕ  ⊢ ∀ (j : ℕ), ∫⁻ (x : ℝ), TT^[i] f x * TT^[j] f x ∂MM = ∫⁻ (x : ℝ), f x * TT^[i + j] f x ∂MM
      induction i with
      --> ⊢ ∀ (j : ℕ), ∫⁻ (x : ℝ), TT^[0] f x * TT^[j] f x ∂MM = ∫⁻ (x : ℝ), f x * TT^[0 + j] f x ∂MM
      | zero => simp
      | succ i ih =>
        --> ih : ∀ (j : ℕ), ∫⁻ (x : ℝ), TT^[i] f x * TT^[j] f x ∂MM = ∫⁻ (x : ℝ), f x * TT^[i + j] f x ∂MM
        --> ⊢ ∀ (j : ℕ), ∫⁻ (x : ℝ), TT^[i + 1] f x * TT^[j] f x ∂MM = ∫⁻ (x : ℝ), f x * TT^[i + 1 + j] f x ∂MM
        intro j
        --> j : ℕ
        rw [add_right_comm, add_assoc, ← ih, Function.iterate_succ_apply', Function.iterate_succ_apply']
        --> ⊢ ∫⁻ (x : ℝ), TT (TT^[i] f) x * TT^[j] f x ∂MM = ∫⁻ (x : ℝ), TT^[i] f x * TT (TT^[j] f) x ∂MM
        refine Eq.trans ?_ (adjoint (K := KK) MM MM KK_meas (m i) (m j)).symm
        --> ⊢ … = ∫⁻ (y : ℝ), TT^[j] f y * ∫⁻ (x : ℝ), KK x y * TT^[i] f x ∂MM ∂MM
        exact lintegral_congr fun x => by rw [mul_comm, TT]; /-> x : ℝ  ⊢ TT^[j] f x * ∫⁻ (y : ℝ), KK x y * TT^[i] f y ∂MM = TT^[j] f x * ∫⁻ (x_1 : ℝ), KK x_1 x * TT^[i] f x_1 ∂MM -/ simp only [KK_symm x]
    set a := fun n => ∫⁻ x, TT^[n] f x ^ 2 ∂MM with ha
    have ae : ∀ n, a n = ∫⁻ x, f x * TT^[n + n] f x ∂MM := fun n => by simp only [ha, sq, move]
    have al : ∀ n, a n ≤ k ^ 2 * ZZ (n + n + 1) 0 := fun n => by
      --> n : ℕ  ⊢ a n ≤ ↑k ^ 2 * ZZ (n + n + 1) 0
      rw [ae, step, TT, ← lintegral_const_mul' _ _ (by simp)]
      --> ⊢ ∫⁻ (x : ℝ), f x * TT^[n + n] f x ∂MM ≤ ∫⁻ (a : ℝ), ↑k ^ 2 * (KK 0 a * ZZ (n + n) a) ∂MM
      exact lintegral_mono fun y => (mul_le_mul' (hk y) (le _ y)).trans_eq (by ring)
    have nt : ∀ n, (k : ℝ≥0∞) ^ 2 * ZZ n 0 ≠ ∞ := fun n => ENNReal.mul_ne_top (by simp) (ZZ_ne_top _)
    have fin : ∀ n, a n ≠ ∞ := fun n => ne_top_of_le_ne_top (nt _) (al n)
    have := doubling (a := fun n => (a n).toReal) (B := k ^ 2 * L) (pow_pos L0 2) ENNReal.toReal_nonneg (fun n => by
      --> n : ℕ  ⊢ (a n).toReal ^ 2 ≤ (a 0).toReal * (a (n + n)).toReal
      rw [← ENNReal.toReal_pow, ← ENNReal.toReal_mul]
      --> ⊢ (a n ^ 2).toReal ≤ (a 0 * a (n + n)).toReal
      exact ENNReal.toReal_mono (ENNReal.mul_ne_top (fin _) (fin _)) (ae n ▸ cauchy MM hf (m _))) (by
      --> ⊢ ∀ᶠ (n : ℕ) in atTop, (a n).toReal ≤ ↑k ^ 2 * L * (L ^ 2) ^ n
      obtain ⟨N, hN⟩ := eventually_atTop.1 h
      --> N : ℕ;  hN : ∀ (b : ℕ), N ≤ b → (ZZ b 0).toReal ≤ L ^ b
      filter_upwards [eventually_ge_atTop N] with n hn
      --> n : ℕ;  hn : N ≤ n
      refine (ENNReal.toReal_mono (nt _) (al n)).trans ?_
      --> ⊢ (↑k ^ 2 * ZZ (n + n + 1) 0).toReal ≤ ↑k ^ 2 * L * (L ^ 2) ^ n
      simp only [ENNReal.toReal_mul, ENNReal.toReal_pow, ENNReal.toReal_natCast]
      --> ⊢ ↑k ^ 2 * (ZZ (n + n + 1) 0).toReal ≤ ↑k ^ 2 * L * (L ^ 2) ^ n
      exact (mul_le_mul_of_nonneg_left (hN _ (by omega)) (sq_nonneg _)).trans_eq (by ring))
    --> this : (a 1).toReal ≤ L ^ 2 * (a 0).toReal
    have := ENNReal.ofReal_le_ofReal this
    --> this : ENNReal.ofReal (a 1).toReal ≤ ENNReal.ofReal (L ^ 2 * (a 0).toReal)
    rwa [ENNReal.ofReal_mul (sq_nonneg L), ENNReal.ofReal_toReal (fin _), ENNReal.ofReal_toReal (fin _)] at this
  intro f hf
  --> f : ℝ → ℝ≥0∞;  hf : Measurable f
  --> ⊢ ∫⁻ (x : ℝ), (∫⁻ (y : ℝ), KK x y * f y ∂MM) ^ 2 ∂MM ≤ ENNReal.ofReal (L ^ 2) * ∫⁻ (y : ℝ), f y ^ 2 ∂MM
  set g := fun (k : ℕ) x => min (f x) (k * KK 0 x) with hg
  have gm : ∀ k, Measurable (g k) := fun k => by simp only [hg]; /-> k : ℕ  ⊢ Measurable fun x => min (f x) (↑k * KK 0 x) -/ fun_prop
  have mono : ∀ x y, Monotone fun k => KK x y * g k y := fun x y i j hij => by simp only [hg]; /-> x y : ℝ;  i j : ℕ;  hij : i ≤ j  ⊢ KK x y * min (f y) (↑i * KK 0 y) ≤ KK x y * min (f y) (↑j * KK 0 y) -/ gcongr
  have lim : ∀ x, Tendsto (fun k => g k x) atTop (𝓝 (f x)) := fun x => by
    --> x : ℝ  ⊢ Tendsto (fun k => g k x) atTop (𝓝 (f x))
    simpa [hg, KK, ker_pos] using (tendsto_const_nhds (x := f x)).min (ENNReal.Tendsto.mul_const (b := KK 0 x) ENNReal.tendsto_nat_nhds_top (.inl (by simp)))
  refine le_of_tendsto' (lintegral_tendsto_of_tendsto_of_monotone (f := fun k x => TT (g k) x ^ 2)
    (fun k => ((TT_meas (gm k)).pow_const 2).aemeasurable)
    (.of_forall fun x i j hij => pow_le_pow_left' (lintegral_mono fun y => mono x y hij) 2)
    (.of_forall fun x => ENNReal.Tendsto.pow (lintegral_tendsto_of_tendsto_of_monotone (fun k => by have := gm k; fun_prop) (.of_forall (mono x))
      (.of_forall fun y => ENNReal.Tendsto.const_mul (lim y) (.inr ENNReal.ofReal_ne_top))))) fun k => ?_
  --> k : ℕ  ⊢ ∫⁻ (x : ℝ), TT (g k) x ^ 2 ∂MM ≤ ENNReal.ofReal (L ^ 2) * ∫⁻ (y : ℝ), f y ^ 2 ∂MM
  refine (nice _ k (gm k) fun x => min_le_right _ _).trans ?_
  --> ⊢ ENNReal.ofReal (L ^ 2) * ∫⁻ (x : ℝ), g k x ^ 2 ∂MM ≤ ENNReal.ofReal (L ^ 2) * ∫⁻ (y : ℝ), f y ^ 2 ∂MM
  gcongr; /-> x : ℝ  ⊢ g k x ≤ f x -/ exact min_le_left _ _

end PBD

/-! ## 4. The quadrature rule, and the transfer operator as an infinite matrix -/

namespace PBD
open MeasureTheory Filter Topology Finset Numerics
open Complex (I)
open scoped ENNReal
variable [H : Fact Facts]

lemma AA_pos : 0 < AA := H.out.2.1.1
lemma tau_pos : 0 < tau := H.out.2.1.2.1
lemma tau_lt : tau < Real.pi / 2 := H.out.2.1.2.2.1
lemma hh_pos : 0 < hh := H.out.2.1.2.2.2.1

noncomputable def kerC (x : ℝ) (z : ℂ) : ℂ := Complex.exp (-cc * (1 + rho * Complex.exp (-al * (x + z))) * (x - z) ^ 2)
noncomputable def muC (z : ℂ) : ℂ := Complex.exp (-dd * (Complex.exp (-aa * z) - 1) ^ 2)
noncomputable def swing (u v : ℝ) : ℝ :=
  max |v * Real.cos (al * v / 2) - (u - yw) * Real.sin (al * v / 2)| (2 / al * |Real.sin (al * v / 2)|)
noncomputable def Gx (u v : ℝ) : ℝ := cc * v ^ 2 + cc * rho * Real.exp (-al * (yw + u)) * swing u v ^ 2
noncomputable def env (x y : ℝ) : ℝ := Real.exp (-(|y - x| / AA))

lemma env_pos (x y : ℝ) : 0 < env x y := Real.exp_pos _
lemma env_le (x y : ℝ) : env x y ≤ 1 := Real.exp_le_one_iff.2 (neg_nonpos.2 (div_nonneg (abs_nonneg _) AA_pos.le))
lemma swing_nonneg (u v : ℝ) : 0 ≤ swing u v := le_max_of_le_left (abs_nonneg _)
lemma kerC_real (x y : ℝ) : kerC x y = Numerics.ker x y := by simp [kerC, Numerics.ker]
lemma muC_real (y : ℝ) : muC y = mu y := by simp [muC, mu]

lemma kerC_le {x u : ℝ} {z : ℂ} (hx : yw ≤ x) (hu : u ≤ z.re) : ‖kerC x z‖ ≤ Real.exp (Gx u z.im - cc * (z.re - x) ^ 2) := by
  have c0 := cc_pos; have r0 := rho_nonneg; have a0 := al_pos; have m0 := swing_nonneg u z.im
  --> c0 : 0 < cc;  r0 : 0 ≤ rho;  a0 : 0 < al;  m0 : 0 ≤ swing u z.im
  set W := Complex.exp (-(al * (x + z) / 2)) * (x - z) with hW
  have e : -cc * (1 + rho * Complex.exp (-al * (x + z))) * (x - z) ^ 2 = -cc * (x - z) ^ 2 - cc * rho * W ^ 2 := by
    rw [hW, mul_pow, ← Complex.exp_nat_mul]; push_cast; /-> ⊢ … = -↑cc * (↑x - z) ^ 2 - ↑cc * ↑rho * (Complex.exp (2 * -(↑al * (↑x + z) / 2)) * (↑x - z) ^ 2) -/ ring_nf
  have im : W.im = -Real.exp (-(al * (x + z.re) / 2)) * ((z.im * Real.cos (al * z.im / 2) - (u - yw) * Real.sin (al * z.im / 2))
      + ((x - yw) - (z.re - u)) * Real.sin (al * z.im / 2)) := by
    simp [hW, Complex.exp_re, Complex.exp_im]; /-> ⊢ -(Real.exp (-(al * (x + z.re) / 2)) * Real.cos (al * z.im / 2) * z.im) + -(Real.exp (-(al * (x + z.re) / 2)) * Real.sin (al * z.im / 2) * (x - z.re)) = -(Real.exp (-(al * (x + z.re) / 2)) * …) -/ ring
  have b : |W.im| ≤ Real.exp (-(al * (yw + u) / 2)) * swing u z.im := by
    have s : |Real.sin (al * z.im / 2)| ≤ al / 2 * swing u z.im :=
      le_of_eq_of_le (by field_simp) (mul_le_mul_of_nonneg_left (le_max_right _ _) (by positivity))
    have d : |(x - yw) - (z.re - u)| ≤ (x - yw) + (z.re - u) := abs_le.2 ⟨by linarith, by linarith⟩
    rw [im, abs_mul, abs_neg, Real.abs_exp, show -(al * (yw + u) / 2) = -(al * (x + z.re) / 2) + al / 2 * ((x - yw) + (z.re - u)) by ring,
      Real.exp_add, mul_assoc]
    --> ⊢ Real.exp (-(al * (x + z.re) / 2)) * |z.im * Real.cos (al * z.im / 2) - (u - yw) * Real.sin (al * z.im / 2) + (x - yw - (z.re - u)) * Real.sin (al * z.im / 2)| ≤ Real.exp (-(al * (x + z.re) / 2)) * (Real.exp (al / 2 * (x - yw + (z.re - u))) * swing u z.im)
    gcongr
    --> ⊢ … ≤ … * swing u z.im
    refine (abs_add_le _ _).trans ((add_le_add (show _ ≤ swing u z.im from le_max_left _ _)
      ((abs_mul _ _).trans_le (mul_le_mul d s (abs_nonneg _) (by linarith)))).trans ?_)
    --> ⊢ swing u z.im + (x - yw + (z.re - u)) * (al / 2 * swing u z.im) ≤ …
    linarith [mul_le_mul_of_nonneg_right (Real.add_one_le_exp (al / 2 * ((x - yw) + (z.re - u)))) m0]
  have b2 : W.im ^ 2 ≤ Real.exp (-al * (yw + u)) * swing u z.im ^ 2 := by
    rw [← sq_abs]; refine (pow_le_pow_left₀ (abs_nonneg _) b 2).trans_eq ?_
    --> ⊢ (Real.exp (-(al * (yw + u) / 2)) * swing u z.im) ^ 2 = Real.exp (-al * (yw + u)) * swing u z.im ^ 2
    rw [mul_pow, ← Real.exp_nat_mul]; push_cast; /-> ⊢ Real.exp (2 * -(al * (yw + u) / 2)) * swing u z.im ^ 2 = Real.exp (-al * (yw + u)) * swing u z.im ^ 2 -/ ring_nf
  rw [kerC, e, Complex.norm_exp, Real.exp_le_exp, Gx]
  --> ⊢ (-↑cc * (↑x - z) ^ 2 - ↑cc * ↑rho * W ^ 2).re ≤ cc * z.im ^ 2 + cc * rho * Real.exp (-al * (yw + u)) * swing u z.im ^ 2 - cc * (z.re - x) ^ 2
  clear_value W
  have : (-cc * (x - z) ^ 2 - cc * rho * W ^ 2 : ℂ).re = -cc * ((x - z.re) ^ 2 - z.im ^ 2) - cc * rho * (W.re ^ 2 - W.im ^ 2) := by simp [sq]
  rw [this]
  --> ⊢ -cc * ((x - z.re) ^ 2 - z.im ^ 2) - cc * rho * (W.re ^ 2 - W.im ^ 2) ≤ …
  linarith [mul_le_mul_of_nonneg_left b2 (mul_nonneg c0.le r0), show 0 ≤ cc * rho * W.re ^ 2 by positivity]

lemma Gx_le_grow (u : ℝ) {v w : ℝ} (h : |v| ≤ w) : Gx u v ≤ grow u w := by
  have c0 := cc_pos; have r0 := rho_nonneg; have a0 := al_pos
  --> c0 : 0 < cc;  r0 : 0 ≤ rho;  a0 : 0 < al
  have w0 := (abs_nonneg v).trans h
  --> w0 : 0 ≤ w
  have v2 : v ^ 2 ≤ w ^ 2 := sq_abs v ▸ pow_le_pow_left₀ (abs_nonneg _) h 2
  have s : |Real.sin (al * v / 2)| ≤ al * w / 2 := Real.abs_sin_le_abs.trans (by rw [abs_div, abs_mul, abs_of_pos a0, abs_two]; /-> ⊢ al * |v| / 2 ≤ al * w / 2 -/ gcongr)
  have s2 : 2 / al * |Real.sin (al * v / 2)| ≤ w := (mul_le_mul_of_nonneg_left s (by positivity)).trans_eq (by field_simp)
  unfold Gx grow
  --> ⊢ cc * v ^ 2 + cc * rho * Real.exp (-al * (yw + u)) * swing u v ^ 2 ≤ cc * w ^ 2 + cc * rho * Real.exp (-al * (yw + u)) * min ((u - yw) ^ 2 + w ^ 2) ((w * (1 + al * |u - yw| / 2)) ^ 2)
  refine add_le_add (mul_le_mul_of_nonneg_left v2 c0.le) (mul_le_mul_of_nonneg_left (le_min ?_ ?_) (by positivity))
  --> ⊢ swing u v ^ 2 ≤ (u - yw) ^ 2 + w ^ 2
  · refine (Real.le_sqrt (swing_nonneg _ _) (by positivity)).1 (max_le (Real.abs_le_sqrt ?_) (s2.trans (Real.le_sqrt_of_sq_le ?_)))
    --> ⊢ (v * Real.cos (al * v / 2) - (u - yw) * Real.sin (al * v / 2)) ^ 2 ≤ (u - yw) ^ 2 + w ^ 2
    · nlinarith only [v2, congrArg (· * ((u - yw) ^ 2 + v ^ 2)) (Real.sin_sq_add_cos_sq (al * v / 2)),
        sq_nonneg (v * Real.sin (al * v / 2) + (u - yw) * Real.cos (al * v / 2))]
    --> ⊢ w ^ 2 ≤ (u - yw) ^ 2 + w ^ 2
    · linarith [sq_nonneg (u - yw)]
  --> ⊢ swing u v ^ 2 ≤ (w * (1 + al * |u - yw| / 2)) ^ 2
  · refine pow_le_pow_left₀ (swing_nonneg _ _) (max_le ?_ (s2.trans (le_mul_of_one_le_right w0 (le_add_of_nonneg_right (by positivity))))) 2
    --> ⊢ |v * Real.cos (al * v / 2) - (u - yw) * Real.sin (al * v / 2)| ≤ w * (1 + al * |u - yw| / 2)
    refine (abs_sub _ _).trans (le_of_le_of_eq (b := w * 1 + |u - yw| * (al * w / 2)) ?_ (by ring))
    --> ⊢ |v * Real.cos (al * v / 2)| + |(u - yw) * Real.sin (al * v / 2)| ≤ w * 1 + |u - yw| * (al * w / 2)
    rw [abs_mul, abs_mul]; gcongr; /-> ⊢ |Real.cos (al * v / 2)| ≤ 1 -/ exact Real.abs_cos_le_one _

lemma Gx_le_near (u : ℝ) {v w e : ℝ} (h : |v - w| ≤ e) : Gx u v ≤ growNear u w e := by
  have c0 := cc_pos; have r0 := rho_nonneg; have a0 := al_pos
  --> c0 : 0 < cc;  r0 : 0 ≤ rho;  a0 : 0 < al
  have e0 := (abs_nonneg _).trans h
  --> e0 : 0 ≤ e
  have d : |al * v / 2 - al * w / 2| ≤ al * e / 2 := by rw [← sub_div, ← mul_sub, abs_div, abs_mul, abs_of_pos a0, abs_two]; /-> ⊢ al * |v - w| / 2 ≤ al * e / 2 -/ gcongr
  have ds := (Real.abs_sin_sub_sin_le _ _).trans d
  --> ds : |Real.sin (al * v / 2) - Real.sin (al * w / 2)| ≤ al * e / 2
  have dc := (Real.abs_cos_sub_cos_le _ _).trans d
  --> dc : |Real.cos (al * v / 2) - Real.cos (al * w / 2)| ≤ al * e / 2
  have c1 := Real.abs_cos_le_one (al * v / 2)
  --> c1 : |Real.cos (al * v / 2)| ≤ 1
  unfold Gx growNear
  --> ⊢ cc * v ^ 2 + cc * rho * Real.exp (-al * (yw + u)) * swing u v ^ 2 ≤ cc * (|w| + e) ^ 2 + cc * rho * Real.exp (-al * (yw + u)) * (max |w * Real.cos (al * w / 2) - (u - yw) * Real.sin (al * w / 2)| (2 / al * |Real.sin (al * w / 2)|) + e * (1 + al * (|w| + |u - yw|) / 2)) ^ 2
  refine add_le_add (mul_le_mul_of_nonneg_left (sq_abs v ▸ pow_le_pow_left₀ (abs_nonneg _) (by linarith [abs_sub_abs_le_abs_sub v w]) 2) c0.le)
    (mul_le_mul_of_nonneg_left (pow_le_pow_left₀ (swing_nonneg _ _) ?_ 2) (by positivity))
  --> ⊢ swing u v ≤ … + e * (1 + al * (|w| + |u - yw|) / 2)
  rw [← max_add_add_right, swing]
  --> ⊢ max |v * Real.cos (al * v / 2) - (u - yw) * Real.sin (al * v / 2)| (2 / al * |Real.sin (al * v / 2)|) ≤ max (… + e * (1 + al * (|w| + |u - yw|) / 2)) (2 / al * |Real.sin (al * w / 2)| + e * (1 + al * (|w| + |u - yw|) / 2))
  generalize Real.sin (al * v / 2) = s at *; generalize Real.sin (al * w / 2) = s' at *
  --> s s' : ℝ;  ds : |s - s'| ≤ al * e / 2
  --> ⊢ max |v * Real.cos (al * v / 2) - (u - yw) * s| (2 / al * |s|) ≤ max (|w * Real.cos (al * w / 2) - (u - yw) * s'| + e * (1 + al * (|w| + |u - yw|) / 2)) (2 / al * |s'| + e * (1 + al * (|w| + |u - yw|) / 2))
  generalize Real.cos (al * v / 2) = c at *; generalize Real.cos (al * w / 2) = c' at *
  --> c : ℝ;  c1 : |c| ≤ 1;  c' : ℝ;  dc : |c - c'| ≤ al * e / 2
  --> ⊢ max |v * c - (u - yw) * s| (2 / al * |s|) ≤ max (|w * c' - (u - yw) * s'| + e * (1 + al * (|w| + |u - yw|) / 2)) …
  refine max_le_max ?_ ?_
  --> ⊢ |v * c - (u - yw) * s| ≤ |w * c' - (u - yw) * s'| + e * (1 + al * (|w| + |u - yw|) / 2)
  · rw [show v * c - (u - yw) * s = (w * c' - (u - yw) * s') + ((v - w) * c + w * (c - c') + -(u - yw) * (s - s')) by ring]
    --> ⊢ |w * c' - (u - yw) * s' + ((v - w) * c + w * (c - c') + -(u - yw) * (s - s'))| ≤ …
    refine (abs_add_le _ _).trans (add_le_add le_rfl ((abs_add_three _ _ _).trans
      (le_of_le_of_eq (b := e * 1 + |w| * (al * e / 2) + |u - yw| * (al * e / 2)) ?_ (by ring))))
    --> ⊢ |(v - w) * c| + |w * (c - c')| + |-(u - yw) * (s - s')| ≤ e * 1 + |w| * (al * e / 2) + |u - yw| * (al * e / 2)
    rw [abs_mul, abs_mul, abs_mul, abs_neg]; /-> ⊢ |v - w| * |c| + |w| * |c - c'| + |u - yw| * |s - s'| ≤ e * 1 + |w| * (al * e / 2) + |u - yw| * (al * e / 2) -/ gcongr
  --> ⊢ 2 / al * |s| ≤ 2 / al * |s'| + e * (1 + al * (|w| + |u - yw|) / 2)
  · have : |s| ≤ |s'| + al * e / 2 := by linarith [abs_sub_abs_le_abs_sub s s']
    refine (mul_le_mul_of_nonneg_left this (by positivity)).trans (le_of_eq_of_le (b := 2 / al * |s'| + e) (by field_simp) ?_)
    --> ⊢ 2 / al * |s'| + e ≤ 2 / al * |s'| + e * (1 + al * (|w| + |u - yw|) / 2)
    exact add_le_add le_rfl (le_mul_of_one_le_right e0 (le_add_of_nonneg_right (by positivity)))

lemma muC_le {u v : ℝ} {z : ℂ} (hu : u ≤ z.re) (hv : |z.im| ≤ v) : ‖muC z‖ ≤ Real.exp (growMu u v) := by
  have a0 := aa_pos; have d0 := dd_pos
  --> a0 : 0 < aa;  d0 : 0 < dd
  have b : |(Complex.exp (-aa * z) - 1).im| ≤ Real.exp (-aa * u) * min 1 (aa * v) := by
    simp [Complex.exp_im]
    --> ⊢ Real.exp (-(aa * z.re)) * |Real.sin (aa * z.im)| ≤ Real.exp (-(aa * u)) * min 1 (aa * v)
    gcongr
    --> ⊢ |Real.sin (aa * z.im)| ≤ min 1 (aa * v)
    exact le_min (Real.abs_sin_le_one _) (Real.abs_sin_le_abs.trans (by rw [abs_mul, abs_of_pos a0]; /-> ⊢ aa * |z.im| ≤ aa * v -/ gcongr))
  have b2 := pow_le_pow_left₀ (abs_nonneg _) b 2
  --> b2 : |(Complex.exp (-↑aa * z) - 1).im| ^ 2 ≤ (Real.exp (-aa * u) * min 1 (aa * v)) ^ 2
  rw [muC, Complex.norm_exp, Real.exp_le_exp, growMu]
  --> ⊢ (-↑dd * (Complex.exp (-↑aa * z) - 1) ^ 2).re ≤ dd * (Real.exp (-aa * u) * min 1 (aa * v)) ^ 2
  generalize Complex.exp (-aa * z) - 1 = W at *
  --> W : ℂ;  b : |W.im| ≤ Real.exp (-aa * u) * min 1 (aa * v)
  --> b2 : |W.im| ^ 2 ≤ (Real.exp (-aa * u) * min 1 (aa * v)) ^ 2
  --> ⊢ (-↑dd * W ^ 2).re ≤ dd * (Real.exp (-aa * u) * min 1 (aa * v)) ^ 2
  rw [show (-dd * W ^ 2 : ℂ).re = -dd * (W.re ^ 2 - |W.im| ^ 2) by simp [sq]]
  --> ⊢ -dd * (W.re ^ 2 - |W.im| ^ 2) ≤ dd * (Real.exp (-aa * u) * min 1 (aa * v)) ^ 2
  nlinarith only [b2, d0, sq_nonneg W.re]

/-- The integrands that the rule handles: entire, with limited growth, and concentrated near `x`. -/
structure Adm (F : ℂ → ℂ) (C x : ℝ) : Prop where
  pos : 0 ≤ C
  diff : Differentiable ℂ F
  le : ∀ z u, u ≤ z.re → ‖F z‖ ≤ C * Real.exp (2 * Gx u z.im) * env x z.re

lemma Adm.real {F C x} (h : Adm F C x) (y : ℝ) : ‖F y‖ ≤ C * env x y := by simpa [Gx, swing] using h.le y y le_rfl

lemma ymap_eq (t : ℝ) : ymap t = yw + AA * Real.arsinh (Real.exp t) := rfl
lemma ymap_mono : StrictMono ymap := fun s t h => by
  --> ⊢ ymap s < ymap t
  simp only [ymap_eq]; /-> ⊢ yw + AA * Real.arsinh (Real.exp s) < yw + AA * Real.arsinh (Real.exp t) -/ exact add_lt_add_of_le_of_lt le_rfl (mul_lt_mul_of_pos_left (by simpa) AA_pos)
lemma ymap_gt (t : ℝ) : yw < ymap t := lt_add_of_pos_right _ (mul_pos AA_pos (Real.arsinh_pos_iff.2 (Real.exp_pos t)))
lemma dmap_pos (t : ℝ) : 0 < dmap t := by have := AA_pos; unfold dmap; /-> this : 0 < AA  ⊢ 0 < AA * Real.exp t / √(1 + Real.exp t ^ 2) -/ positivity
lemma envel_nonneg : 0 ≤ envel := by have := AA_pos; unfold envel; /-> this : 0 < AA  ⊢ 0 ≤ 3 * AA / Real.cos tau ^ 2 -/ positivity

lemma mu_wall {y : ℝ} (h : y ≤ ymap t0) : mu y ≤ mu (ymap t0) := by
  have a0 := aa_pos; have d0 := dd_pos
  --> a0 : 0 < aa;  d0 : 0 < dd
  have : 0 ≤ Real.exp (-(aa * ymap t0)) - 1 := sub_nonneg.2 (Real.one_le_exp (by nlinarith [H.out.2.1.2.2.2.2]))
  simp only [mu, neg_mul]; /-> ⊢ Real.exp (-(dd * (Real.exp (-(aa * y)) - 1) ^ 2)) ≤ Real.exp (-(dd * (Real.exp (-(aa * ymap t0)) - 1) ^ 2)) -/ gcongr

lemma change_var (g : ℝ → ℂ) : ∫ y in Set.Ioi yw, g y = ∫ t, dmap t * g (ymap t) := by
  have := integral_image_eq_integral_abs_deriv_smul (f := ymap) (f' := dmap) MeasurableSet.univ (fun t _ =>
    ((((Real.hasDerivAt_exp t).arsinh.const_mul AA).const_add yw).congr_deriv (by simp only [dmap, smul_eq_mul]; ring)).hasDerivWithinAt)
    ymap_mono.injective.injOn g
  --> this : ∫ (x : ℝ) in ymap '' Set.univ, g x = ∫ (x : ℝ) in Set.univ, |dmap x| • g (ymap x)
  have e : ymap '' Set.univ = Set.Ioi yw := Set.ext fun y => ⟨fun ⟨t, _, h⟩ => h ▸ ymap_gt t, fun h =>
    ⟨Real.log (Real.sinh ((y - yw) / AA)), trivial, by
      --> y : ℝ;  h : y ∈ Set.Ioi yw  ⊢ ymap (Real.log (Real.sinh ((y - yw) / AA))) = y
      rw [ymap_eq, Real.exp_log (Real.sinh_pos_iff.2 (div_pos (sub_pos.2 h) AA_pos)), Real.arsinh_sinh, mul_div_cancel₀ _ AA_pos.ne']; /-> ⊢ yw + (y - yw) = y -/ ring⟩⟩
  rw [e] at this
  --> this : ∫ (x : ℝ) in Set.Ioi yw, g x = ∫ (x : ℝ) in Set.univ, |dmap x| • g (ymap x)
  simpa [abs_of_pos (dmap_pos _)] using this

lemma env_map {t : ℂ} (ht : |t.im| ≤ tau) (x : ℝ) :
    ‖AA * (Complex.exp t / croot t)‖ * env x (yw + AA * cmap t : ℂ).re ≤ envel * Real.exp (-|t.re - (x - yw) / AA|) := by
  have A0 := AA_pos
  --> A0 : 0 < AA
  have e : |(yw + AA * cmap t : ℂ).re - x| / AA = |(cmap t).re - (x - yw) / AA| := by
    rw [show (cmap t).re - (x - yw) / AA = ((yw + AA * cmap t : ℂ).re - x) / AA by simp; field_simp; ring, abs_div, abs_of_pos A0]
  rw [env, e, norm_mul, Complex.norm_of_nonneg A0.le, mul_assoc]
  --> ⊢ AA * (‖Complex.exp t / croot t‖ * Real.exp (-|(cmap t).re - (x - yw) / AA|)) ≤ …
  exact (mul_le_mul_of_nonneg_left ((cmap_facts tau_pos tau_lt ht).2.2.2.2 _) A0.le).trans_eq (by unfold envel; /-> ⊢ AA * (3 / Real.cos tau ^ 2 * Real.exp (-|t.re - (x - yw) / AA|)) = 3 * AA / Real.cos tau ^ 2 * Real.exp (-|t.re - (x - yw) / AA|) -/ ring)

lemma ymap_real (t : ℝ) : yw + AA * cmap t = ymap t := by simp [cmap_real, ymap_eq]
lemma dmap_real (t : ℝ) : AA * (Complex.exp t / croot t) = dmap t := by simp [croot_real, dmap, mul_div_assoc]

lemma base_env (x : ℝ) {g : ℕ → ℤ} (hg : g.Injective) :
    ∃ s ≤ sumBase, HasSum (fun j => hh * dmap (t0 + hh * g j) * env x (ymap (t0 + hh * g j))) s := by
  obtain ⟨b, s, hs, hle, hb⟩ := lattice_sum ((x - yw) / AA - t0) hh_pos
  --> b : ℤ → ℝ;  s : ℝ;  hs : HasSum b s;  hle : s ≤ 2 * Real.exp hh / (1 - Real.exp (-hh))
  --> hb : ∀ (j : ℤ), Real.exp (-|hh * ↑j - ((x - yw) / AA - t0)|) ≤ b j
  have h0 := hh_pos; have e0 := envel_nonneg
  --> h0 : 0 < hh;  e0 : 0 ≤ envel
  have p : ∀ j : ℤ, 0 ≤ hh * dmap (t0 + hh * j) * env x (ymap (t0 + hh * j)) := fun j => (mul_pos (mul_pos h0 (dmap_pos _)) (env_pos _ _)).le
  have le : ∀ j : ℤ, hh * dmap (t0 + hh * j) * env x (ymap (t0 + hh * j)) ≤ hh * envel * b j := fun j => by
    --> j : ℤ  ⊢ hh * dmap (t0 + hh * ↑j) * env x (ymap (t0 + hh * ↑j)) ≤ hh * envel * b j
    have := env_map (t := (t0 + hh * j : ℝ)) (by simpa using tau_pos.le) x
    --> this : ‖↑AA * (Complex.exp ↑(t0 + hh * ↑j) / croot ↑(t0 + hh * ↑j))‖ * env x (↑yw + ↑AA * cmap ↑(t0 + hh * ↑j)).re ≤ envel * Real.exp (-|(↑(t0 + hh * ↑j)).re - (x - yw) / AA|)
    rw [ymap_real, dmap_real, Complex.norm_of_nonneg (dmap_pos _).le, Complex.ofReal_re, Complex.ofReal_re] at this
    --> this : dmap (t0 + hh * ↑j) * env x (ymap (t0 + hh * ↑j)) ≤ envel * Real.exp (-|t0 + hh * ↑j - (x - yw) / AA|)
    rw [mul_assoc, mul_assoc]
    --> ⊢ hh * (dmap (t0 + hh * ↑j) * env x (ymap (t0 + hh * ↑j))) ≤ hh * (envel * b j)
    refine mul_le_mul_of_nonneg_left (this.trans (mul_le_mul_of_nonneg_left (le_of_eq_of_le (by ring_nf) (hb j)) e0)) h0.le
  have sm := ((hs.mul_left _).summable.of_nonneg_of_le p le).comp_injective hg
  --> sm : Summable ((fun b => hh * dmap (t0 + hh * ↑b) * env x (ymap (t0 + hh * ↑b))) ∘ g)
  exact ⟨_, (hasSum_le_inj g hg (fun j _ => (p j).trans (le j)) (fun j => le _) sm.hasSum (hs.mul_left _)).trans
    (mul_le_mul_of_nonneg_left hle (by positivity)), sm.hasSum⟩

lemma cell {v d : ℝ} {n : ℕ} (d0 : 0 < d) (v0 : 0 ≤ v) (h : v ≤ n * d) : ∃ k < n + 1, (k : ℝ) * d ≤ v ∧ v ≤ ((k : ℝ) + 1) * d :=
  ⟨⌊v / d⌋₊, Nat.lt_succ_of_le (Nat.floor_le_of_le ((div_le_iff₀ d0).2 h)), (le_div_iff₀ d0).1 (Nat.floor_le (by positivity)),
    ((div_lt_iff₀ d0).1 (Nat.lt_floor_add_one _)).le⟩

lemma Adm.strip {F C x} (h : Adm F C x) {t : ℂ} (ht : |t.im| ≤ tau) :
    ‖muC (yw + AA * cmap t) * F (yw + AA * cmap t)‖ ≤ C * Real.exp stripMax * env x (yw + AA * cmap t : ℂ).re := by
  obtain ⟨n0, hn⟩ := H.out.2.2.1
  --> n0 : 0 < nstrip
  --> hn : ∀ k < nstrip + 1, 2 * grow (yw + ↑k * stripStep * stripSlope) ((↑k + 1) * stripStep) + growMu (yw + ↑k * stripStep * stripSlope) ((↑k + 1) * stripStep) ≤ stripMax
  obtain ⟨-, -, h1, h2, -⟩ := cmap_facts tau_pos tau_lt ht
  --> h1 : |(cmap t).im| ≤ tau;  h2 : |(cmap t).im| * Real.cos tau ≤ (cmap t).re * Real.sin tau
  have A0 := AA_pos; have t0 := tau_pos; have C0 := h.pos
  --> A0 : 0 < AA;  t0 : 0 < tau;  C0 : 0 ≤ C
  have s0 : 0 < Real.sin tau := Real.sin_pos_of_pos_of_lt_pi t0 (by linarith [tau_lt])
  have im : |(yw + AA * cmap t : ℂ).im| = AA * |(cmap t).im| := by simp [abs_of_pos A0]
  have re : (yw + AA * cmap t : ℂ).re = yw + AA * (cmap t).re := by simp
  generalize (yw + AA * cmap t : ℂ) = z at *
  --> z : ℂ;  im : |z.im| = AA * |(cmap t).im|;  re : z.re = yw + AA * (cmap t).re
  --> ⊢ ‖muC z * F z‖ ≤ C * Real.exp stripMax * env x z.re
  obtain ⟨k, hk, k1, k2⟩ := cell (v := |z.im|) (d := stripStep) (n := nstrip) (by simp only [stripStep, rough_eq]; positivity) (abs_nonneg _)
    (by rw [im, stripStep, rough_eq, mul_div_cancel₀ _ (by positivity)]; /-> ⊢ AA * |(cmap t).im| ≤ AA * tau -/ gcongr)
  --> k : ℕ;  hk : k < nstrip + 1;  k1 : ↑k * stripStep ≤ |z.im|;  k2 : |z.im| ≤ (↑k + 1) * stripStep
  have hu : yw + k * stripStep * stripSlope ≤ z.re := by
    have c0 : 0 < Real.cos tau := Real.cos_pos_of_mem_Ioo ⟨by linarith [tau_lt], tau_lt⟩
    rw [re, stripSlope, rough_eq, add_le_add_iff_left, ← mul_div_assoc, div_le_iff₀ s0]
    --> ⊢ ↑k * stripStep * Real.cos tau ≤ AA * (cmap t).re * Real.sin tau
    rw [im] at k1; /-> k1 : ↑k * stripStep ≤ AA * |(cmap t).im| -/ nlinarith only [k1, c0, h2, A0]
  have := env_pos x z.re
  --> this : 0 < env x z.re
  refine (norm_mul_le_of_le (muC_le hu k2) (h.le z _ hu)).trans ?_
  --> ⊢ Real.exp (growMu (yw + ↑k * stripStep * stripSlope) ((↑k + 1) * stripStep)) * (C * Real.exp (2 * Gx (yw + ↑k * stripStep * stripSlope) z.im) * env x z.re) ≤ C * Real.exp stripMax * env x z.re
  rw [← mul_assoc, mul_left_comm, ← Real.exp_add]; gcongr
  --> ⊢ growMu (yw + ↑k * stripStep * stripSlope) ((↑k + 1) * stripStep) + 2 * … ≤ stripMax
  linarith [hn k hk, Gx_le_grow (yw + k * stripStep * stripSlope) k2]

lemma Adm.base {F C x} (h : Adm F C x) : ∃ s, HasSum (fun j => wbase j • F (ybase j)) s ∧
    ‖s - ∫ y in Set.Ioi yw, mu y * F y‖ ≤ C * epsTrap + C * mu (ymap t0) * sumBase := by
  have C0 := h.pos; have h0 := hh_pos
  --> C0 : 0 ≤ C;  h0 : 0 < hh
  set G := fun t : ℂ => AA * (Complex.exp t / croot t) * (muC (yw + AA * cmap t) * F (yw + AA * cmap t)) with hG
  have Gr : ∀ t : ℝ, G t = dmap t * (mu (ymap t) * F (ymap t)) := fun t => by simp only [hG, ymap_real, dmap_real, muC_real]
  have T := trapezoid (G := fun t => G (t0 + t)) (C := C * Real.exp stripMax * envel) (x := (x - yw) / AA - t0) tau_pos hh_pos
    (fun t ht => by
      --> t : ℂ;  ht : |t.im| ≤ tau  ⊢ DifferentiableAt ℂ (fun t => G (↑t0 + t)) t
      obtain ⟨d1, d2, -⟩ := cmap_facts (t := t0 + t) tau_pos tau_lt (by simpa using ht)
      --> d1 : DifferentiableAt ℂ cmap (↑t0 + t)
      --> d2 : DifferentiableAt ℂ (fun t => Complex.exp t / croot t) (↑t0 + t)
      have dm : Differentiable ℂ muC := by unfold muC; /-> ⊢ Differentiable ℂ fun z => Complex.exp (-↑dd * (Complex.exp (-↑aa * z) - 1) ^ 2) -/ fun_prop
      have d : DifferentiableAt ℂ G (t0 + t) :=
        (d2.const_mul _).mul (((dm.mul h.diff) _).comp _ ((d1.const_mul (AA : ℂ)).const_add (yw : ℂ)))
      exact d.comp t (by fun_prop))
    (fun t ht => by
      --> t : ℂ;  ht : |t.im| ≤ tau
      --> ⊢ ‖G (↑t0 + t)‖ ≤ C * Real.exp stripMax * envel * Real.exp (-|t.re - ((x - yw) / AA - t0)|)
      replace ht : |(t0 + t : ℂ).im| ≤ tau := by simpa using ht
      refine (norm_mul_le_of_le le_rfl (h.strip ht)).trans ?_
      --> ⊢ ‖↑AA * (Complex.exp (↑t0 + t) / croot (↑t0 + t))‖ * (C * Real.exp stripMax * env x (↑yw + ↑AA * cmap (↑t0 + t)).re) ≤ …
      rw [mul_left_comm, mul_assoc _ envel]
      --> ⊢ C * Real.exp stripMax * (… * …) ≤ C * Real.exp stripMax * (envel * …)
      exact mul_le_mul_of_nonneg_left ((env_map ht x).trans_eq (by rw [Complex.add_re, Complex.ofReal_re]; ring_nf)) (by positivity))
  --> T : ‖∑' (j : ℤ), ↑hh * G (↑t0 + ↑(hh * ↑j)) - ∫ (t : ℝ), G (↑t0 + ↑t)‖ ≤ 4 * (C * Real.exp stripMax * envel) / (Real.exp (2 * Real.pi * tau / hh) - 1)
  simp only [← Complex.ofReal_add] at T
  --> T : ‖∑' (j : ℤ), ↑hh * G ↑(t0 + hh * ↑j) - ∫ (t : ℝ), G ↑(t0 + t)‖ ≤ …
  rw [integral_add_left_eq_self (fun t : ℝ => G t)] at T
  --> T : ‖∑' (j : ℤ), ↑hh * G ↑(t0 + hh * ↑j) - ∫ (x : ℝ), G ↑x ∂volume‖ ≤ …
  have nb : ∀ t m : ℝ, mu (ymap t) ≤ m → ‖hh * G t‖ ≤ C * m * (hh * dmap t * env x (ymap t)) := fun t m hm => by
    --> t m : ℝ;  hm : mu (ymap t) ≤ m  ⊢ ‖↑hh * G ↑t‖ ≤ C * m * (hh * dmap t * env x (ymap t))
    rw [Gr]
    --> ⊢ ‖↑hh * (↑(dmap t) * (↑(mu (ymap t)) * F ↑(ymap t)))‖ ≤ C * m * (hh * dmap t * env x (ymap t))
    exact (norm_mul_le_of_le (Complex.norm_of_nonneg h0.le).le (norm_mul_le_of_le (Complex.norm_of_nonneg (dmap_pos t).le).le
      (norm_mul_le_of_le ((Complex.norm_of_nonneg (mu_pos _).le).trans_le hm) (h.real _)))).trans_eq (by ring)
  obtain ⟨a, -, ha⟩ := base_env x Nat.cast_injective
  --> a : ℝ;  ha : HasSum (fun j => hh * dmap (t0 + hh * ↑↑j) * env x (ymap (t0 + hh * ↑↑j))) a
  obtain ⟨b, b1, hb⟩ := base_env x (g := fun n => -(n + 1)) (fun _ _ h => by simpa using h)
  --> b : ℝ;  b1 : b ≤ sumBase
  --> hb : HasSum (fun j => hh * dmap (t0 + hh * ↑(-(↑j + 1))) * env x (ymap (t0 + hh * ↑(-(↑j + 1))))) b
  set f := fun j : ℤ => hh * G (t0 + hh * j : ℝ) with hf
  have sa : Summable fun n : ℕ => f n := (ha.mul_left _).summable.of_norm_bounded fun n => nb _ 1 (mu_le_one _)
  have bb := fun n : ℕ => nb (t0 + hh * (-(n + 1) : ℤ)) _ (mu_wall (ymap_mono.monotone (by push_cast; /-> n : ℕ  ⊢ t0 + hh * -(↑n + 1) ≤ t0 -/ nlinarith [n.cast_nonneg (α := ℝ)])))
  --> bb : ∀ (n : ℕ), ‖↑hh * G ↑(t0 + hh * ↑(-(↑n + 1)))‖ ≤ C * mu (ymap t0) * (hh * dmap (t0 + hh * ↑(-(↑n + 1))) * env x (ymap (t0 + hh * ↑(-(↑n + 1)))))
  have sb : Summable fun n : ℕ => f (-(n + 1)) := (hb.mul_left _).summable.of_norm_bounded bb
  refine ⟨_, sa.hasSum.congr_fun fun j => by simp only [hf, Gr, wbase, ybase, Int.cast_natCast, Complex.real_smul, Complex.ofReal_mul]; ring, ?_⟩
  --> ⊢ ‖∑' (b : ℕ), f ↑b - ∫ (y : ℝ) in Set.Ioi yw, ↑(mu y) * F ↑y‖ ≤ C * epsTrap + C * mu (ymap t0) * sumBase
  rw [tsum_of_nat_of_neg_add_one sa sb] at T
  --> T : ‖∑' (n : ℕ), f ↑n + ∑' (n : ℕ), f (-(↑n + 1)) - ∫ (x : ℝ), G ↑x ∂volume‖ ≤ …
  have := norm_sub_le_of_le T ((sb.hasSum.norm_le_of_bounded (hb.mul_left _) bb).trans
    (mul_le_mul_of_nonneg_left b1 (mul_nonneg C0 (mu_pos _).le)))
  --> this : ‖∑' (n : ℕ), f ↑n + ∑' (n : ℕ), f (-(↑n + 1)) - ∫ (x : ℝ), G ↑x ∂volume - ∑' (b : ℕ), f (-(↑b + 1))‖ ≤ 4 * (C * Real.exp stripMax * envel) / (Real.exp (2 * Real.pi * tau / hh) - 1) + C * mu (ymap t0) * sumBase
  rw [change_var]; simp only [← Gr]
  --> ⊢ ‖∑' (b : ℕ), f ↑b - ∫ (t : ℝ), G ↑t‖ ≤ C * epsTrap + C * mu (ymap t0) * sumBase
  exact le_of_eq_of_le (by congr 1; ring) (this.trans_eq (by unfold epsTrap; /-> ⊢ 4 * (C * Real.exp stripMax * envel) / (Real.exp (2 * Real.pi * tau / hh) - 1) + C * mu (ymap t0) * sumBase = C * (4 * (Real.exp stripMax * envel) / (Real.exp (2 * Real.pi * tau / hh) - 1)) + C * mu (ymap t0) * sumBase -/ ring))

lemma horner_eq (x : ℝ) (k l : ℕ) : horner x k l = ∑ i ∈ range k, poly (l + i) * x ^ i := by
  induction k generalizing l with
  --> ⊢ horner x 0 l = ∑ i ∈ range 0, poly (l + i) * x ^ i
  | zero => rw [horner]; /-> ⊢ (if 0 = 0 then 0 else poly l + x * horner x (0 - 1) (l + 1)) = ∑ i ∈ range 0, poly (l + i) * x ^ i -/ simp
  | succ k ih =>
    --> ih : ∀ (l : ℕ), horner x k l = ∑ i ∈ range k, poly (l + i) * x ^ i
    --> ⊢ horner x (k + 1) l = ∑ i ∈ range (k + 1), poly (l + i) * x ^ i
    rw [horner, if_neg k.succ_ne_zero, Nat.add_sub_cancel, ih, sum_range_succ', mul_sum, add_comm]
    --> ⊢ ∑ i ∈ range k, x * (poly (l + 1 + i) * x ^ i) + poly l = ∑ k ∈ range k, poly (l + (k + 1)) * x ^ (k + 1) + poly (l + 0) * x ^ 0
    congr 1; /-> ⊢ ∑ i ∈ range k, x * (poly (l + 1 + i) * x ^ i) = ∑ k ∈ range k, poly (l + (k + 1)) * x ^ (k + 1) -/ exacts [sum_congr rfl fun i _ => by ring_nf, by simp]

lemma Adm.circle {F C x} (h : Adm F C x) {s : ℂ} (hs : ‖s‖ = 1) :
    ‖F (centre + radius * s) * Complex.exp (-∑ l ∈ range npoly, poly l * s ^ l)‖ ≤ C * Real.exp diskMax := by
  obtain ⟨r0, -, n0, hn⟩ := H.out.2.2.2.2.1
  --> r0 : 0 < radius;  n0 : 0 < ncirc
  --> hn : ∀ k < ncirc + 1, 2 * growNear (centre + radius * (Real.cos (↑k * circStep) - circStep)) (radius * Real.sin (↑k * circStep)) (radius * circStep) - ∑ l ∈ range npoly, poly l * Real.cos (↑l * (↑k * circStep)) + polySlope * circStep ≤ diskMax
  have C0 := h.pos
  --> C0 : 0 ≤ C
  obtain ⟨θ, ⟨t0, t1⟩, rfl⟩ : ∃ θ ∈ Set.Ioc 0 (2 * Real.pi), Complex.exp (θ * I) = s := by
    have : s ∈ circleMap 0 1 '' Set.Ioc 0 (2 * Real.pi) := by rw [image_circleMap_Ioc]; /-> ⊢ s ∈ Metric.sphere 0 |1| -/ simpa
    obtain ⟨θ, a, b⟩ := this
    --> θ : ℝ;  a : θ ∈ Set.Ioc 0 (2 * Real.pi);  b : circleMap 0 1 θ = s
    exact ⟨θ, a, by simpa [circleMap] using b⟩
  --> ⊢ ‖F (↑centre + ↑radius * Complex.exp (↑θ * I)) * Complex.exp (-∑ l ∈ range npoly, ↑(poly l) * Complex.exp (↑θ * I) ^ l)‖ ≤ C * Real.exp diskMax
  obtain ⟨k, hk, k1, k2⟩ := cell (v := θ) (d := circStep) (n := ncirc) (by simp only [circStep, rough_eq]; positivity) t0.le
    (by rwa [circStep, rough_eq, mul_div_cancel₀ _ (by positivity)])
  --> k : ℕ;  hk : k < ncirc + 1;  k1 : ↑k * circStep ≤ θ;  k2 : θ ≤ (↑k + 1) * circStep
  have d : |θ - k * circStep| ≤ circStep := abs_le.2 ⟨by linarith, by linarith⟩
  have hn := hn k hk
  --> hn : 2 * growNear (centre + radius * (Real.cos (↑k * circStep) - circStep)) (radius * Real.sin (↑k * circStep)) (radius * circStep) - ∑ l ∈ range npoly, poly l * Real.cos (↑l * (↑k * circStep)) + polySlope * circStep ≤ diskMax
  generalize (k : ℝ) * circStep = φ at *
  --> φ : ℝ;  k1 : φ ≤ θ;  d : |θ - φ| ≤ circStep
  --> hn : 2 * growNear (centre + radius * (Real.cos φ - circStep)) (radius * Real.sin φ) (radius * circStep) - ∑ l ∈ range npoly, poly l * Real.cos (↑l * φ) + polySlope * circStep ≤ diskMax
  have hu : centre + radius * (Real.cos φ - circStep) ≤ (centre + radius * Complex.exp (θ * I) : ℂ).re := by
    simp; gcongr; /-> ⊢ Real.cos φ - circStep ≤ Real.cos θ -/ linarith [(abs_le.1 ((Real.abs_cos_sub_cos_le _ _).trans d)).1]
  have hv : |(centre + radius * Complex.exp (θ * I) : ℂ).im - radius * Real.sin φ| ≤ radius * circStep := by
    simp [← mul_sub, abs_of_pos r0]; gcongr; /-> ⊢ |Real.sin θ - Real.sin φ| ≤ circStep -/ exact (Real.abs_sin_sub_sin_le _ _).trans d
  have hp : ∑ l ∈ range npoly, poly l * Real.cos (l * φ) - polySlope * circStep ≤ (∑ l ∈ range npoly, poly l * Complex.exp (θ * I) ^ l).re := by
    rw [polySlope, sum_mul, ← sum_sub_distrib, Complex.re_sum]
    --> ⊢ ∑ x ∈ range npoly, (poly x * Real.cos (↑x * φ) - ↑x * |poly x| * circStep) ≤ ∑ i ∈ range npoly, (↑(poly i) * Complex.exp (↑θ * I) ^ i).re
    refine sum_le_sum fun l _ => ?_
    --> l : ℕ;  x✝ : l ∈ range npoly
    --> ⊢ poly l * Real.cos (↑l * φ) - ↑l * |poly l| * circStep ≤ (↑(poly l) * Complex.exp (↑θ * I) ^ l).re
    rw [show (poly l * Complex.exp (θ * I) ^ l).re = poly l * Real.cos (l * θ) by simp [← Complex.exp_nat_mul, Complex.exp_re]]
    --> ⊢ poly l * Real.cos (↑l * φ) - ↑l * |poly l| * circStep ≤ poly l * Real.cos (↑l * θ)
    have : |poly l * (Real.cos (l * θ) - Real.cos (l * φ))| ≤ |poly l| * (l * circStep) := by
      rw [abs_mul]; gcongr
      --> ⊢ |Real.cos (↑l * θ) - Real.cos (↑l * φ)| ≤ ↑l * circStep
      exact (Real.abs_cos_sub_cos_le _ _).trans (by rw [← mul_sub, abs_mul, Nat.abs_cast]; /-> ⊢ ↑l * |θ - φ| ≤ ↑l * circStep -/ gcongr)
    linarith [(abs_le.1 this).1]
  refine (norm_mul_le_of_le ((h.le _ _ hu).trans (mul_le_of_le_one_right (by positivity) (env_le _ _))) (Complex.norm_exp _).le).trans ?_
  --> ⊢ C * Real.exp (2 * Gx (centre + radius * (Real.cos φ - circStep)) ….im) * Real.exp ….re ≤ C * Real.exp diskMax
  rw [mul_assoc, ← Real.exp_add, Complex.neg_re]; gcongr
  --> ⊢ 2 * … + -(∑ l ∈ range npoly, …).re ≤ diskMax
  linarith [Gx_le_near (centre + radius * (Real.cos φ - circStep)) hv]

lemma Adm.gauss {F C x} (h : Adm F C x) :
    ‖∑ j ∈ range nq, wbase j • F (ybase j) - ∑ i ∈ range ng, ww i • F (yy i)‖ ≤ C * epsGauss := by
  obtain ⟨⟨r0, s1, -⟩, ⟨even, hall⟩, -⟩ := H.out.2.2.2.2
  --> r0 : 0 < radius;  s1 : |shift| < 1;  even : nall = 2 * npair
  --> hall : ∀ q < nall, |sall q| < 1 ∧ |tall q| < 1
  set G := fun s : ℂ => F (centre + radius * s) * Complex.exp (-∑ l ∈ range npoly, poly l * s ^ l) with hG
  have ne : ∀ t : ℂ, ‖t‖ ≤ 1 → 1 + shift * t ≠ 0 := fun t ht e => by
    --> t : ℂ;  ht : ‖t‖ ≤ 1;  e : 1 + ↑shift * t = 0  ⊢ False
    have : ‖shift * t‖ = 1 := by rw [eq_neg_of_add_eq_zero_right e]; /-> ⊢ ‖-1‖ = 1 -/ simp
    rw [norm_mul, Complex.norm_real, Real.norm_eq_abs] at this; /-> this : |shift| * ‖t‖ = 1 -/ nlinarith [abs_nonneg shift]
  have dG : Differentiable ℂ G := by have := h.diff; rw [hG]; /-> this : Differentiable ℂ F  ⊢ Differentiable ℂ fun s => F (↑centre + ↑radius * s) * Complex.exp (-∑ l ∈ range npoly, ↑(poly l) * s ^ l) -/ fun_prop
  have M := moments (F := fun t => G ((t + shift) / (1 + shift * t))) (M := C * Real.exp diskMax)
    (fun t ht => (dG _).comp t (DifferentiableAt.div (by fun_prop) (by fun_prop) (ne t ht)))
    (fun t ht => h.circle (by
      --> t : ℂ;  ht : ‖t‖ = 1  ⊢ ‖(t + ↑shift) / (1 + ↑shift * t)‖ = 1
      rw [norm_div, div_eq_one_iff_eq (norm_ne_zero_iff.2 (ne t ht.le)), ← sq_eq_sq₀ (norm_nonneg _) (norm_nonneg _)]
      --> ⊢ ‖t + ↑shift‖ ^ 2 = ‖1 + ↑shift * t‖ ^ 2
      have := congrArg (· ^ 2) ht
      --> this : ‖t‖ ^ 2 = 1 ^ 2
      simp [Complex.sq_norm, Complex.normSq_apply] at this ⊢
      --> this : t.re * t.re + t.im * t.im = 1
      --> ⊢ (t.re + shift) * (t.re + shift) + t.im * t.im = (1 + shift * t.re) * (1 + shift * t.re) + shift * t.im * (shift * t.im)
      linear_combination (1 - shift ^ 2) * this)) nall (512 * nblock) wall tall fun q hq => (hall q hq).2
  --> M : ‖∑ q ∈ range nall, ↑(wall q) * G ((↑(tall q) + ↑shift) / (1 + ↑shift * ↑(tall q)))‖ ≤ C * Real.exp diskMax * (∑ k ∈ range (512 * nblock), |∑ q ∈ range nall, wall q * tall q ^ k| + ∑ q ∈ range nall, |wall q| * |tall q| ^ (512 * nblock) / (1 - |tall q|))
  have term : ∀ q ∈ range nall, wall q * G ((tall q + shift) / (1 + shift * tall q))
      = (if q < nq then wbase q else -ww (q - nq)) • F (if q < nq then ybase q else yy (q - nq) : ℝ) := fun q hq => by
    --> q : ℕ;  hq : q ∈ range nall
    --> ⊢ ↑(wall q) * G ((↑(tall q) + ↑shift) / (1 + ↑shift * ↑(tall q))) = (if q < nq then wbase q else -ww (q - nq)) • F ↑(if q < nq then ybase q else yy (q - nq))
    obtain ⟨a, b⟩ := hall q (mem_range.1 hq)
    --> a : |sall q| < 1;  b : |tall q| < 1
    have n1 : (1 - shift * sall q : ℂ) ≠ 0 := by simpa [sub_eq_add_neg] using ne (-sall q) (by simpa using a.le)
    have e : ((tall q + shift) / (1 + shift * tall q) : ℂ) = sall q := by
      rw [div_eq_iff (ne _ (by simpa using b.le))]
      --> ⊢ ↑(tall q) + ↑shift = ↑(sall q) * (1 + ↑shift * ↑(tall q))
      have : (tall q : ℂ) * (1 - shift * sall q) = sall q - shift := by rw [tall]; push_cast; /-> ⊢ (↑(sall q) - ↑shift) / (1 - ↑shift * ↑(sall q)) * (1 - ↑shift * ↑(sall q)) = ↑(sall q) - ↑shift -/ exact div_mul_cancel₀ _ n1
      linear_combination this
    have e2 : (centre + radius * sall q : ℂ) = (if q < nq then ybase q else yy (q - nq) : ℝ) := by
      rw [← Complex.ofReal_mul, ← Complex.ofReal_add, sall, mul_div_cancel₀ _ r0.ne', add_sub_cancel]
    simp only [e, hG, e2, wall, horner_eq, zero_add, Complex.real_smul, Complex.ofReal_mul, Complex.ofReal_exp, Complex.ofReal_sum,
      Complex.ofReal_pow, Complex.exp_neg]
    --> ⊢ ↑… * Complex.exp (∑ x ∈ range npoly, ↑(poly x) * ↑(sall q) ^ x) * (… * (Complex.exp (∑ x ∈ range npoly, ↑(poly x) * ↑(sall q) ^ x))⁻¹) = ↑(if q < nq then wbase q else -ww (q - nq)) * F ↑(if q < nq then ybase q else yy (q - nq))
    field_simp
  have cp : ∀ x k e, cutPow x e k = x ^ e := fun x k e => by
    --> h : Adm F C x✝;  k e : ℕ  ⊢ cutPow x e k = x ^ e
    induction e using Nat.strong_induction_on with
    | _ e ih =>
      --> ih : ∀ m < e, cutPow x m k = x ^ m
      rw [cutPow]; split_ifs with a b
      --> a : e = 0  ⊢ 1 = x ^ e
      · simp [a]
      --> a : ¬e = 0;  b : e % 2 = 1  ⊢ cut (cutPow x (e / 2) k ^ 2) k * x = x ^ e
      · rw [cut_eq, ih _ (by omega), ← pow_mul, ← pow_succ]; congr 1; /-> ⊢ e / 2 * 2 + 1 = e -/ omega
      --> a : ¬e = 0;  b : ¬e % 2 = 1  ⊢ cut (cutPow x (e / 2) k ^ 2) k * 1 = x ^ e
      · rw [cut_eq, ih _ (by omega), ← pow_mul, mul_one]; congr 1; /-> ⊢ e / 2 * 2 = e -/ omega
  have pc : ∀ e q, powC e q = tall q ^ e := fun e q => by rw [powC, cut_eq, powB, powA, ← pow_add, Nat.div_add_mod]
  have split : ∀ (f : ℕ → ℝ) a n, ∑ k ∈ range (a * n), f k = ∑ b ∈ range n, ∑ e ∈ range a, f (a * b + e) := fun f a n => by
    --> f : ℕ → ℝ;  a n : ℕ  ⊢ ∑ k ∈ range (a * n), f k = ∑ b ∈ range n, ∑ e ∈ range a, f (a * b + e)
    induction n with
    --> ⊢ ∑ k ∈ range (a * 0), f k = ∑ b ∈ range 0, ∑ e ∈ range a, f (a * b + e)
    | zero => simp
    --> ih : ∑ k ∈ range (a * n), f k = ∑ b ∈ range n, ∑ e ∈ range a, f (a * b + e)
    --> ⊢ ∑ k ∈ range (a * (n + 1)), f k = ∑ b ∈ range (n + 1), ∑ e ∈ range a, f (a * b + e)
    | succ n ih => rw [Nat.mul_succ, sum_range_add, ih, sum_range_succ]
  rw [sum_congr rfl term] at M
  --> M : ‖∑ x ∈ range nall, (if x < nq then wbase x else -ww (x - nq)) • F ↑(if x < nq then ybase x else yy (x - nq))‖ ≤ …
  refine le_of_eq_of_le ?_ (M.trans_eq ?_)
  --> ⊢ … = ‖∑ x ∈ range nall, (if x < nq then wbase x else -ww (x - nq)) • F ↑(if x < nq then ybase x else yy (x - nq))‖
  · rw [nall, sum_range_add, sub_eq_add_neg, ← sum_neg_distrib]; congr 2
    --> ⊢ … = ∑ x ∈ range nq, …
    · exact sum_congr rfl fun j hj => by simp only [if_pos (mem_range.1 hj)]
    --> ⊢ ∑ x ∈ range ng, -(ww x • F ↑(yy x)) = ∑ x ∈ range ng, (if nq + x < nq then wbase (nq + x) else -ww (nq + x - nq)) • F ↑(if nq + x < nq then ybase (nq + x) else yy (nq + x - nq))
    · exact sum_congr rfl fun j _ => by simp
  --> ⊢ C * Real.exp diskMax * (∑ k ∈ range (512 * nblock), |∑ q ∈ range nall, wall q * tall q ^ k| + ∑ q ∈ range nall, |wall q| * |tall q| ^ (512 * nblock) / (1 - |tall q|)) = C * epsGauss
  · rw [epsGauss, momErr, mul_assoc, split]; congr 3
    --> ⊢ ∑ b ∈ range nblock, ∑ e ∈ range 512, |∑ q ∈ range nall, wall q * tall q ^ (512 * b + e)| = ∑ b ∈ range nblock, momBlock b
    refine sum_congr rfl fun b _ => (split _ 32 16).trans ?_
    --> b : ℕ;  x✝ : b ∈ range nblock
    --> ⊢ ∑ b_1 ∈ range 16, ∑ e ∈ range 32, |∑ q ∈ range nall, wall q * tall q ^ (512 * b + (32 * b_1 + e))| = momBlock b
    unfold momBlock; extract_lets outer part
    --> outer part : ℕ → ℝ  ⊢ … = ∑ g ∈ range 16, part g
    refine sum_congr rfl fun g _ => ?_
    --> g : ℕ;  x✝ : g ∈ range 16
    --> ⊢ ∑ e ∈ range 32, |∑ q ∈ range nall, wall q * tall q ^ (512 * b + (32 * g + e))| = part g
    unfold part; extract_lets inner level unit lifted common
    --> inner : ℕ → ℝ;  level : ℕ → ℕ;  unit : ℕ → ℝ;  lifted : ℕ → ℕ → ℝ;  common : ℝ
    --> ⊢ … = ∑ e ∈ range 32, |(∑ q ∈ range npair, if level q < 99500 then unit q * ((lifted q 0 + powC e (2 * q + 1) - big (level q)) * (lifted q 1 + powC e (2 * q) - big (level q)) - powPair e q) else inner (2 * q) * powC e (2 * q) + inner (2 * q + 1) * powC e (2 * q + 1)) - common|
    refine sum_congr rfl fun e _ => congrArg _ ?_
    --> e : ℕ;  x✝ : e ∈ range 32
    --> ⊢ ∑ q ∈ range nall, wall q * tall q ^ (512 * b + (32 * g + e)) = (∑ q ∈ range npair, if level q < 99500 then unit q * ((lifted q 0 + powC e (2 * q + 1) - big (level q)) * (lifted q 1 + powC e (2 * q) - big (level q)) - powPair e q) else inner (2 * q) * powC e (2 * q) + inner (2 * q + 1) * powC e (2 * q + 1)) - common
    have i : ∀ q, wall q * tall q ^ (512 * b + (32 * g + e)) = inner q * powC e q := fun q => by
      --> q : ℕ  ⊢ wall q * tall q ^ (512 * b + (32 * g + e)) = inner q * powC e q
      simp only [inner, outer, cut_eq, cp, powF, powE, powD, pc, ← pow_succ, ← pow_mul, ← pow_add, mul_assoc]
      --> ⊢ … = wall q * tall q ^ (((31 + 1) * 15 + (31 + 1)) * b + (31 + 1) * g + e)
      congr 2; /-> ⊢ 512 * b + (32 * g + e) = ((31 + 1) * 15 + (31 + 1)) * b + (31 + 1) * g + e -/ omega
    simp only [i, common]
    --> ⊢ ∑ x ∈ range nall, inner x * powC e x = … - ∑ q ∈ range npair, if level q < 99500 then inner (2 * q) * inner (2 * q + 1) / unit q else 0
    rw [even, split, ← sum_sub_distrib]
    --> ⊢ ∑ b ∈ range npair, ∑ e_1 ∈ range 2, inner (2 * b + e_1) * powC e (2 * b + e_1) = ∑ x ∈ range npair, ((if level x < 99500 then unit x * ((lifted x 0 + powC e (2 * x + 1) - big (level x)) * (lifted x 1 + powC e (2 * x) - big (level x)) - powPair e x) else inner (2 * x) * powC e (2 * x) + inner (2 * x + 1) * powC e (2 * x + 1)) - if level x < 99500 then inner (2 * x) * inner (2 * x + 1) / unit x else 0)
    refine sum_congr rfl fun q _ => ?_
    --> q : ℕ;  x✝ : q ∈ range npair
    --> ⊢ ∑ e_1 ∈ range 2, inner (2 * q + e_1) * powC e (2 * q + e_1) = (if level q < 99500 then unit q * ((lifted q 0 + powC e (2 * q + 1) - big (level q)) * (lifted q 1 + powC e (2 * q) - big (level q)) - powPair e q) else inner (2 * q) * powC e (2 * q) + inner (2 * q + 1) * powC e (2 * q + 1)) - if level q < 99500 then inner (2 * q) * inner (2 * q + 1) / unit q else 0
    have u : 0 < unit q := by simp only [unit, big]; /-> ⊢ 0 < 2 ^ (momCut + 100000 - level q - 12992 + 12992) * 0.5 ^ 100000 -/ exact mul_pos (pow_pos two_pos _) (pow_pos (by norm_num) _)
    simp only [sum_range_succ, sum_range_zero, lifted, powPair, cut_eq, add_zero]
    --> ⊢ 0 + inner (2 * q) * powC e (2 * q) + … = (if level q < 99500 then unit q * ((inner (2 * q) / unit q + big (level q) + powC e (2 * q + 1) - big (level q)) * (inner (2 * q + 1) / unit q + big (level q) + powC e (2 * q) - big (level q)) - powC e (2 * q) * powC e (2 * q + 1)) else inner (2 * q) * powC e (2 * q) + inner (2 * q + 1) * powC e (2 * q + 1)) - …
    split_ifs
    --> h✝ : level q < 99500
    --> ⊢ 0 + inner (2 * q) * powC e (2 * q) + inner (2 * q + 1) * powC e (2 * q + 1) = unit q * ((inner (2 * q) / unit q + big (level q) + powC e (2 * q + 1) - big (level q)) * (inner (2 * q + 1) / unit q + big (level q) + powC e (2 * q) - big (level q)) - powC e (2 * q) * powC e (2 * q + 1)) - inner (2 * q) * inner (2 * q + 1) / unit q
    · field_simp; /-> ⊢ (0 + inner (2 * q) * powC e (2 * q) + …) * unit q = (inner (2 * q) + unit q * big (level q) + powC e (2 * q + 1) * unit q - unit q * big (level q)) * (inner (2 * q + 1) + unit q * big (level q) + powC e (2 * q) * unit q - unit q * big (level q)) - powC e (2 * q) * powC e (2 * q + 1) * unit q ^ 2 - inner (2 * q) * inner (2 * q + 1) -/ ring
    --> h✝ : ¬level q < 99500
    --> ⊢ 0 + inner (2 * q) * powC e (2 * q) + inner (2 * q + 1) * powC e (2 * q + 1) = inner (2 * q) * powC e (2 * q) + inner (2 * q + 1) * powC e (2 * q + 1) - 0
    · ring

lemma yy_far (j : ℕ) : yy (j + ng) = ybase (j + nq) := by simp [yy]
lemma ww_far (j : ℕ) : ww (j + ng) = wbase (j + nq) := by simp [ww]
lemma wbase_pos (j : ℕ) : 0 < wbase j := mul_pos (mul_pos hh_pos (dmap_pos _)) (mu_pos _)

lemma ww_pos (i : ℕ) : 0 < ww i := by
  rcases lt_or_ge i ng with h | h
  --> h : i < ng
  · exact (H.out.2.2.2.1.2.2 i h).1
  --> h : ng ≤ i
  · obtain ⟨j, rfl⟩ := Nat.exists_eq_add_of_le' h; rw [ww_far]; /-> j : ℕ;  h : ng ≤ j + ng  ⊢ 0 < wbase (j + nq) -/ exact wbase_pos _

lemma yy_mono : Monotone yy := monotone_nat_of_le_succ fun i => by
  --> ⊢ yy i ≤ yy (i + 1)
  rcases lt_or_ge i ng with h | h
  --> h : i < ng
  · exact (H.out.2.2.2.1.2.2 i h).2
  --> h : ng ≤ i
  · obtain ⟨j, rfl⟩ := Nat.exists_eq_add_of_le' h
    --> j : ℕ;  h : ng ≤ j + ng  ⊢ yy (j + ng) ≤ yy (j + ng + 1)
    rw [add_right_comm, yy_far, yy_far]; /-> ⊢ ybase (j + nq) ≤ ybase (j + 1 + nq) -/ exact ymap_mono.monotone (by push_cast; /-> ⊢ t0 + hh * (↑j + ↑nq) ≤ t0 + hh * (↑j + 1 + ↑nq) -/ linarith [hh_pos])

lemma yy_ge (i : ℕ) : yw ≤ yy i := H.out.2.2.2.1.2.1.trans (yy_mono i.zero_le)

lemma splice {E : Type} [NormedAddCommGroup E] [NormedSpace ℝ E] (f : ℝ → E) {s} (h : HasSum (fun j => wbase j • f (ybase j)) s) :
    HasSum (fun j => ww j • f (yy j)) (∑ i ∈ range ng, ww i • f (yy i) + (s - ∑ j ∈ range nq, wbase j • f (ybase j))) :=
  HasSum.sum_range_add (by simpa only [yy_far, ww_far] using (hasSum_nat_add_iff' nq).2 h)

lemma sum_env (x : ℝ) : ∃ s ≤ sumAll, HasSum (fun j => ww j * env x (yy j)) s := by
  obtain ⟨a, a1, ha⟩ := base_env x Nat.cast_injective
  --> a : ℝ;  a1 : a ≤ sumBase
  --> ha : HasSum (fun j => hh * dmap (t0 + hh * ↑↑j) * env x (ymap (t0 + hh * ↑↑j))) a
  have p : ∀ j, 0 ≤ wbase j * env x (ybase j) := fun j => (mul_pos (wbase_pos j) (env_pos _ _)).le
  have le : ∀ j : ℕ, wbase j * env x (ybase j) ≤ hh * dmap (t0 + hh * (j : ℤ)) * env x (ymap (t0 + hh * (j : ℤ))) := fun j =>
    mul_le_mul_of_nonneg_right (mul_le_of_le_one_right (mul_pos hh_pos (dmap_pos _)).le (mu_le_one _)) (env_pos _ _).le
  have sm := (ha.summable.of_nonneg_of_le p le).hasSum
  --> sm : HasSum (fun b => wbase b * env x (ybase b)) (∑' (b : ℕ), wbase b * env x (ybase b))
  exact ⟨_, add_le_add (sum_le_sum fun i _ => mul_le_of_le_one_right (ww_pos i).le (env_le _ _))
    ((sub_le_self _ (sum_nonneg fun j _ => p j)).trans ((hasSum_le le sm ha).trans a1)), splice (env x) sm⟩

lemma sumAll_nonneg : 0 ≤ sumAll := by
  obtain ⟨s, h, hs⟩ := sum_env 0; /-> s : ℝ;  h : s ≤ sumAll;  hs : HasSum (fun j => ww j * env 0 (yy j)) s -/ exact (hs.nonneg fun j => (mul_pos (ww_pos j) (env_pos _ _)).le).trans h

lemma sum_le_env {E : Type} [NormedAddCommGroup E] [CompleteSpace E] {f : ℕ → E} {C x : ℝ} (C0 : 0 ≤ C)
    (h : ∀ j, ‖f j‖ ≤ C * (ww j * env x (yy j))) : ∃ s, HasSum f s ∧ ‖s‖ ≤ C * sumAll := by
  obtain ⟨s, le, hs⟩ := sum_env x
  --> s : ℝ;  le : s ≤ sumAll;  hs : HasSum (fun j => ww j * env x (yy j)) s
  have sm := ((hs.mul_left C).summable.of_norm_bounded h).hasSum
  --> sm : HasSum f (∑' (b : ℕ), f b)
  exact ⟨_, sm, (sm.norm_le_of_bounded (hs.mul_left C) h).trans (by gcongr)⟩

lemma Adm.integrable {F C x} (h : Adm F C x) : Integrable fun y : ℝ => mu y * F y :=
  integrable_of_env (C := C) (x := x) AA_pos (by have := h.diff.continuous; fun_prop) fun y =>
    (norm_mul_le_of_le ((Complex.norm_of_nonneg (mu_pos y).le).trans_le (mu_le_one y)) (h.real y)).trans_eq (one_mul _)

/-- The error of the rule, and the part of the integral that is behind the wall. -/
theorem Adm.rule {F C x} (h : Adm F C x) : ∃ s, HasSum (fun j => ww j * F (yy j)) s ∧
    ‖s - ∫ y in Set.Ioi yw, mu y * F y‖ + ‖∫ y in Set.Iic yw, mu y * F y‖ ≤ C * epsRule := by
  obtain ⟨s, hs, h1⟩ := h.base
  --> s : ℂ;  hs : HasSum (fun j => wbase j • F ↑(ybase j)) s
  --> h1 : ‖s - ∫ (y : ℝ) in Set.Ioi yw, ↑(mu y) * F ↑y‖ ≤ C * epsTrap + C * mu (ymap t0) * sumBase
  refine ⟨_, splice (fun y => F y) hs, ?_⟩
  --> ⊢ ‖∑ i ∈ range ng, ww i • F ↑(yy i) + (s - ∑ j ∈ range nq, wbase j • F ↑(ybase j)) - …‖ + … ≤ C * epsRule
  have C0 := h.pos; have m0 := mu_pos (ymap t0)
  --> C0 : 0 ≤ C;  m0 : 0 < mu (ymap t0)
  have i := (integrable_env x AA_pos).const_mul (mu (ymap t0) * C)
  --> i : Integrable (fun x_1 => mu (ymap t0) * C * Real.exp (-(|x_1 - x| / AA))) volume
  have h2 : ‖∫ y in Set.Iic yw, mu y * F y‖ ≤ mu (ymap t0) * C * (2 * AA) := by
    rw [← integral_env x AA_pos, ← integral_const_mul]
    --> ⊢ ‖∫ (y : ℝ) in Set.Iic yw, ↑(mu y) * F ↑y‖ ≤ ∫ (a : ℝ), mu (ymap t0) * C * Real.exp (-(|a - x| / AA))
    refine (norm_integral_le_of_norm_le i.integrableOn (ae_restrict_of_forall_mem measurableSet_Iic fun y hy => ?_)).trans
      (setIntegral_le_integral i (.of_forall fun y => by simp only [Pi.zero_apply]; /-> y : ℝ  ⊢ 0 ≤ mu (ymap t0) * C * Real.exp (-(|y - x| / AA)) -/ positivity))
    --> y : ℝ;  hy : y ∈ Set.Iic yw  ⊢ ‖↑(mu y) * F ↑y‖ ≤ mu (ymap t0) * C * Real.exp (-(|y - x| / AA))
    exact (norm_mul_le_of_le ((Complex.norm_of_nonneg (mu_pos y).le).trans_le (mu_wall (le_trans hy (ymap_gt _).le))) (h.real y)).trans_eq
      (mul_assoc _ _ _).symm
  exact le_of_eq_of_le (by congr 2; ring) ((add_le_add (norm_sub_le_of_le h1 h.gauss) h2).trans_eq (by unfold epsRule epsWall; /-> ⊢ C * epsTrap + C * mu (ymap t0) * sumBase + C * epsGauss + mu (ymap t0) * C * (2 * AA) = C * (epsTrap + mu (ymap t0) * (sumBase + 2 * AA) + epsGauss) -/ ring))

lemma adm_pair {s t : ℝ} (hs : yw ≤ s) (ht : yw ≤ t) :
    Adm (fun z => kerC s z * kerC t z) (Real.exp (5 / (4 * cc * AA ^ 2)) * env s t) s := by
  refine ⟨(mul_pos (Real.exp_pos _) (env_pos _ _)).le, by unfold kerC; fun_prop, fun z u hu => ?_⟩
  --> z : ℂ;  u : ℝ;  hu : u ≤ z.re
  --> ⊢ ‖kerC s z * kerC t z‖ ≤ Real.exp (5 / (4 * cc * AA ^ 2)) * env s t * Real.exp (2 * Gx u z.im) * env s z.re
  refine (norm_mul_le_of_le (kerC_le hs hu) (kerC_le ht hu)).trans ?_
  --> ⊢ Real.exp (Gx u z.im - cc * (z.re - s) ^ 2) * Real.exp (Gx u z.im - cc * (z.re - t) ^ 2) ≤ …
  simp only [env, ← Real.exp_add, Real.exp_le_exp]
  --> ⊢ Gx u z.im - cc * (z.re - s) ^ 2 + (Gx u z.im - cc * (z.re - t) ^ 2) ≤ 5 / (4 * cc * AA ^ 2) + -(|t - s| / AA) + 2 * Gx u z.im + -(|z.re - s| / AA)
  have := div_le_div_of_nonneg_right (abs_sub_comm t z.re ▸ abs_sub_le t z.re s) AA_pos.le
  --> this : |t - s| / AA ≤ (|z.re - t| + |z.re - s|) / AA
  linear_combination square_le (2 / AA) (z.re - s) + square_le (1 / AA) (z.re - t) + this

lemma epsRule_ge : mu (ymap t0) * (2 * AA) ≤ epsRule := by
  obtain ⟨s, h, hs⟩ := base_env 0 Nat.cast_injective
  --> s : ℝ;  h : s ≤ sumBase
  --> hs : HasSum (fun j => hh * dmap (t0 + hh * ↑↑j) * env 0 (ymap (t0 + hh * ↑↑j))) s
  have a : 0 ≤ sumBase := (hs.nonneg fun j => (mul_pos (mul_pos hh_pos (dmap_pos _)) (env_pos _ _)).le).trans h
  have z : Adm 0 1 0 := ⟨zero_le_one, differentiable_const _, fun z u _ => by have := env_pos 0 z.re; simp; /-> z : ℂ;  u : ℝ;  x✝ : u ≤ z.re;  this : 0 < env 0 z.re  ⊢ 0 ≤ Real.exp (2 * Gx u z.im) * env 0 z.re -/ positivity⟩
  obtain ⟨_, _, b⟩ := z.base
  --> w✝ : ℂ;  left✝ : HasSum (fun j => wbase j • 0 ↑(ybase j)) w✝
  --> b : ‖w✝ - ∫ (y : ℝ) in Set.Ioi yw, ↑(mu y) * 0 ↑y‖ ≤ 1 * epsTrap + 1 * mu (ymap t0) * sumBase
  unfold epsRule epsWall; /-> ⊢ mu (ymap t0) * (2 * AA) ≤ epsTrap + mu (ymap t0) * (sumBase + 2 * AA) + epsGauss -/ linarith [(norm_nonneg _).trans b, (norm_nonneg _).trans z.gauss]

lemma epsRule_nonneg : 0 ≤ epsRule := le_trans (mul_pos (mu_pos _) (mul_pos two_pos AA_pos)).le epsRule_ge
lemma epsOp_nonneg : 0 ≤ epsOp := by have := epsRule_nonneg; have := AA_pos; have := sumAll_nonneg; unfold epsOp; /-> this✝¹ : 0 ≤ epsRule;  this✝ : 0 < AA;  this : 0 ≤ sumAll  ⊢ 0 ≤ epsRule * Real.exp (5 / (4 * cc * AA ^ 2)) * (2 * AA + sumAll) -/ positivity

/-- The transfer operator and the infinite matrix have almost the same norm. -/
theorem discretize {q : ℝ} (q0 : 0 ≤ q) :
    (OpLe (fun i j => KK (yy i) (yy j)) (weighted ww) (weighted ww) (.ofReal q) → OpLe KK MM MM (.ofReal (q + 4 * epsOp))) ∧
    (OpLe KK MM MM (.ofReal q) → OpLe (fun i j => KK (yy i) (yy j)) (weighted ww) (weighted ww) (.ofReal (q + 4 * epsOp))) := by
  have A0 := AA_pos; have S0 := sumAll_nonneg; have R0 := epsRule_nonneg; have O0 := epsOp_nonneg
  --> A0 : 0 < AA;  S0 : 0 ≤ sumAll;  R0 : 0 ≤ epsRule;  O0 : 0 ≤ epsOp
  set b := epsRule * Real.exp (5 / (4 * cc * AA ^ 2)) with hb
  have b0 : 0 ≤ b := by positivity
  set E := fun s t => ENNReal.ofReal (b * env s t) with hE
  have mE : Measurable (Function.uncurry E) := by simp only [hE, env]; /-> ⊢ Measurable (Function.uncurry fun s t => ENNReal.ofReal (b * Real.exp (-(|t - s| / AA)))) -/ fun_prop
  have sE : ∀ s t, E s t = E t s := fun s t => by simp only [hE, env, abs_sub_comm]
  have e1 : ∀ s, ∫⁻ y, E s y ∂MM ≤ .ofReal epsOp := fun s =>
    (lintegral_env (x := s) A0 b0 fun y => mul_le_of_le_one_left (mul_nonneg b0 (env_pos _ _).le) (mu_le_one y)).trans
      (ENNReal.ofReal_le_ofReal (mul_le_mul_of_nonneg_left (by linarith) b0))
  have e2 : ∀ s, ∫⁻ y in Set.Ioi yw, E s y ∂MM ≤ .ofReal epsOp := fun s => (setLIntegral_le_lintegral _ _).trans (e1 s)
  have e3 : ∀ s, ∫⁻ j, E s (yy j) ∂weighted ww ≤ .ofReal epsOp := fun s => by
    --> s : ℝ  ⊢ ∫⁻ (j : ℕ), E s (yy j) ∂weighted ww ≤ ENNReal.ofReal epsOp
    obtain ⟨a, le, ha⟩ := sum_env s
    --> a : ℝ;  le : a ≤ sumAll;  ha : HasSum (fun j => ww j * env s (yy j)) a
    exact (lintegral_of_hasSum ww_pos (fun j => mul_nonneg b0 (env_pos _ _).le) ((ha.mul_left b).congr_fun fun j => by ring)).trans_le
      (ENNReal.ofReal_le_ofReal (mul_le_mul_of_nonneg_left (by linarith) b0))
  have wall : ∀ s t, ∫⁻ y, KK y s * KK y t ∂MM ≤ ∫⁻ y in Set.Ioi yw, KK y s * KK y t ∂MM + E s t := fun s t => by
    --> s t : ℝ  ⊢ ∫⁻ (y : ℝ), KK y s * KK y t ∂MM ≤ ∫⁻ (y : ℝ) in Set.Ioi yw, KK y s * KK y t ∂MM + E s t
    have m0 := mu_pos (ymap t0); have := env_pos s t
    --> m0 : 0 < mu (ymap t0);  this : 0 < env s t
    rw [← lintegral_add_compl _ (measurableSet_Ioi (a := yw)), ← lintegral_indicator measurableSet_Ioi.compl]
    --> ⊢ ∫⁻ (x : ℝ) in Set.Ioi yw, KK x s * KK x t ∂MM + ∫⁻ (a : ℝ), (Set.Ioi yw)ᶜ.indicator (fun x => KK x s * KK x t) a ∂MM ≤ …
    refine add_le_add le_rfl (le_of_eq_of_le (lintegral_congr fun y => ?_) ((lintegral_env
      (f := fun y => if y ≤ yw then Numerics.ker y s * Numerics.ker y t else 0) (x := s)
      (C := mu (ymap t0) * (Real.exp (5 / (4 * cc * AA ^ 2)) * env s t)) A0 (by positivity) fun y => ?_).trans (ENNReal.ofReal_le_ofReal ?_)))
    --> y : ℝ
    --> ⊢ (Set.Ioi yw)ᶜ.indicator (fun x => KK x s * KK x t) y = ENNReal.ofReal (if y ≤ yw then Numerics.ker y s * Numerics.ker y t else 0)
    · by_cases hy : y ≤ yw <;> simp [hy, KK, ENNReal.ofReal_mul (ker_pos _ _).le]
    --> y : ℝ
    --> ⊢ (mu y * if y ≤ yw then Numerics.ker y s * Numerics.ker y t else 0) ≤ mu (ymap t0) * (Real.exp (5 / (4 * cc * AA ^ 2)) * env s t) * Real.exp (-(|y - s| / AA))
    · split_ifs with hy
      swap; /-> hy : ¬y ≤ yw  ⊢ mu y * 0 ≤ mu (ymap t0) * (Real.exp (5 / (4 * cc * AA ^ 2)) * env s t) * Real.exp (-(|y - s| / AA)) -/ · rw [mul_zero]; /-> ⊢ 0 ≤ mu (ymap t0) * (Real.exp (5 / (4 * cc * AA ^ 2)) * env s t) * Real.exp (-(|y - s| / AA)) -/ positivity
      --> hy : y ≤ yw  ⊢ mu y * (Numerics.ker y s * Numerics.ker y t) ≤ …
      rw [mul_assoc]
      --> ⊢ … ≤ mu (ymap t0) * (Real.exp (5 / (4 * cc * AA ^ 2)) * env s t * Real.exp (-(|y - s| / AA)))
      refine mul_le_mul (mu_wall (hy.trans (ymap_gt _).le)) ((mul_le_mul (ker_le _ _) (ker_le _ _) (ker_pos _ _).le (Real.exp_pos _).le).trans ?_)
        (mul_pos (ker_pos _ _) (ker_pos _ _)).le m0.le
      --> ⊢ Real.exp (-cc * (y - s) ^ 2) * Real.exp (-cc * (y - t) ^ 2) ≤ … * Real.exp (-(|y - s| / AA))
      simp only [env, ← Real.exp_add, Real.exp_le_exp]
      --> ⊢ -cc * (y - s) ^ 2 + -cc * (y - t) ^ 2 ≤ 5 / (4 * cc * AA ^ 2) + -(|t - s| / AA) + -(|y - s| / AA)
      have := div_le_div_of_nonneg_right (abs_sub_comm t y ▸ abs_sub_le t y s) AA_pos.le
      --> this : |t - s| / AA ≤ (|y - t| + |y - s|) / AA
      linear_combination square_le (2 / AA) (y - s) + square_le (1 / AA) (y - t) + this
    --> ⊢ mu (ymap t0) * (Real.exp (5 / (4 * cc * AA ^ 2)) * env s t) * (2 * AA) ≤ b * env s t
    · rw [hb]; /-> ⊢ … ≤ epsRule * Real.exp (5 / (4 * cc * AA ^ 2)) * env s t -/ linear_combination mul_le_mul_of_nonneg_right epsRule_ge (by positivity : 0 ≤ Real.exp (5 / (4 * cc * AA ^ 2)) * env s t)
  have both : ∀ s t, yw ≤ s → yw ≤ t →
      ∫⁻ y in Set.Ioi yw, KK y s * KK y t ∂MM ≤ ∫⁻ j, KK (yy j) s * KK (yy j) t ∂weighted ww + E s t ∧
      ∫⁻ j, KK (yy j) s * KK (yy j) t ∂weighted ww ≤ ∫⁻ y in Set.Ioi yw, KK y s * KK y t ∂MM + E s t := fun s t hs ht => by
    --> s t : ℝ;  hs : yw ≤ s;  ht : yw ≤ t
    --> ⊢ ∫⁻ (y : ℝ) in Set.Ioi yw, KK y s * KK y t ∂MM ≤ ∫⁻ (j : ℕ), KK (yy j) s * KK (yy j) t ∂weighted ww + E s t ∧ ∫⁻ (j : ℕ), KK (yy j) s * KK (yy j) t ∂weighted ww ≤ ∫⁻ (y : ℝ) in Set.Ioi yw, KK y s * KK y t ∂MM + E s t
    obtain ⟨a, ha, le⟩ := (adm_pair hs ht).rule
    --> a : ℂ;  ha : HasSum (fun j => ↑(ww j) * (kerC s ↑(yy j) * kerC t ↑(yy j))) a
    --> le : ‖a - ∫ (y : ℝ) in Set.Ioi yw, ↑(mu y) * (kerC s ↑y * kerC t ↑y)‖ + ‖∫ (y : ℝ) in Set.Iic yw, ↑(mu y) * (kerC s ↑y * kerC t ↑y)‖ ≤ Real.exp (5 / (4 * cc * AA ^ 2)) * env s t * epsRule
    have i := (adm_pair hs ht).integrable.re
    --> i : Integrable (fun x => RCLike.re (↑(mu x) * (kerC s ↑x * kerC t ↑x))) volume
    simp only [kerC_real, ← Complex.ofReal_mul, integral_complex_ofReal, RCLike.re_to_complex, Complex.ofReal_re] at ha le i
    --> ha : HasSum (fun j => ↑(ww j * (Numerics.ker s (yy j) * Numerics.ker t (yy j)))) a
    --> le : ‖a - ↑(∫ (x : ℝ) in Set.Ioi yw, mu x * (Numerics.ker s x * Numerics.ker t x))‖ + ‖↑(∫ (x : ℝ) in Set.Iic yw, mu x * (Numerics.ker s x * Numerics.ker t x))‖ ≤ …
    --> i : Integrable (fun x => mu x * (Numerics.ker s x * Numerics.ker t x)) volume
    have p : ∀ y, 0 ≤ Numerics.ker s y * Numerics.ker t y := fun y => (mul_pos (ker_pos _ _) (ker_pos _ _)).le
    have le := abs_le.1 ((Complex.abs_re_le_norm _).trans (le_of_add_le_of_nonneg_left le (norm_nonneg _)))
    --> le : -(… * epsRule) ≤ (a - ↑(∫ (x : ℝ) in Set.Ioi yw, mu x * (Numerics.ker s x * Numerics.ker t x))).re ∧ (a - ↑(∫ (x : ℝ) in Set.Ioi yw, mu x * (Numerics.ker s x * Numerics.ker t x))).re ≤ Real.exp (5 / (4 * cc * AA ^ 2)) * env s t * epsRule
    simp only [Complex.sub_re, Complex.ofReal_re] at le
    --> le : … ≤ a.re - ∫ (x : ℝ) in Set.Ioi yw, … ∧ a.re - ∫ (x : ℝ) in Set.Ioi yw, … ≤ …
    simp only [KK_symm _ s, KK_symm _ t]; simp only [KK, ← ENNReal.ofReal_mul (ker_pos _ _).le]
    --> ⊢ ∫⁻ (y : ℝ) in Set.Ioi yw, ENNReal.ofReal (Numerics.ker s y * Numerics.ker t y) ∂MM ≤ ∫⁻ (j : ℕ), ENNReal.ofReal (Numerics.ker s (yy j) * Numerics.ker t (yy j)) ∂weighted ww + E s t ∧ ∫⁻ (j : ℕ), ENNReal.ofReal (Numerics.ker s (yy j) * Numerics.ker t (yy j)) ∂weighted ww ≤ ∫⁻ (y : ℝ) in Set.Ioi yw, ENNReal.ofReal (Numerics.ker s y * Numerics.ker t y) ∂MM + E s t
    rw [lintegral_of_hasSum ww_pos (fun j => p _) (Complex.hasSum_re ha),
      setLIntegral_withDensity_eq_setLIntegral_mul _ (by fun_prop) (by fun_prop) measurableSet_Ioi]
    --> ⊢ ∫⁻ (x : ℝ) in Set.Ioi yw, ((fun y => ENNReal.ofReal (mu y)) * fun y => …) x ∂volume ≤ ENNReal.ofReal a.re + E s t ∧ ENNReal.ofReal a.re ≤ ∫⁻ (x : ℝ) in Set.Ioi yw, ((fun y => ENNReal.ofReal (mu y)) * fun y => …) x ∂volume + E s t
    simp only [Pi.mul_apply, ← ENNReal.ofReal_mul (mu_pos _).le]
    --> ⊢ ∫⁻ (x : ℝ) in Set.Ioi yw, ENNReal.ofReal (mu x * (Numerics.ker s x * Numerics.ker t x)) ∂volume ≤ ENNReal.ofReal a.re + E s t ∧ ENNReal.ofReal a.re ≤ ∫⁻ (x : ℝ) in Set.Ioi yw, ENNReal.ofReal (mu x * (Numerics.ker s x * Numerics.ker t x)) ∂volume + E s t
    rw [← ofReal_integral_eq_lintegral_ofReal i.integrableOn (.of_forall fun y => mul_nonneg (mu_pos y).le (p y))]
    --> ⊢ ENNReal.ofReal (∫ (x : ℝ) in Set.Ioi yw, mu x * …) ≤ ENNReal.ofReal a.re + E s t ∧ ENNReal.ofReal a.re ≤ ENNReal.ofReal (∫ (x : ℝ) in Set.Ioi yw, mu x * …) + E s t
    constructor <;> refine le_trans (ENNReal.ofReal_le_ofReal ?_) ENNReal.ofReal_add_le <;> rw [hb] <;> linarith [le.1, le.2]
  have sum : ENNReal.ofReal q + .ofReal epsOp + .ofReal epsOp + .ofReal epsOp + .ofReal epsOp ≤ .ofReal (q + 4 * epsOp) := by
    repeat rw [← ENNReal.ofReal_add (by positivity) O0]
    --> ⊢ ENNReal.ofReal (q + epsOp + epsOp + epsOp + epsOp) ≤ ENNReal.ofReal (q + 4 * epsOp)
    exact ENNReal.ofReal_le_ofReal (by linarith)
  have P : ∀ᵐ y ∂MM.restrict (Set.Ioi yw), yw ≤ y := ae_restrict_of_forall_mem measurableSet_Ioi fun y hy => le_of_lt hy
  constructor <;> intro h
  --> h : OpLe (fun i j => KK (yy i) (yy j)) (weighted ww) (weighted ww) (ENNReal.ofReal q)
  --> ⊢ OpLe KK MM MM (ENNReal.ofReal (q + 4 * epsOp))
  · have h1 := OpLe.transfer (S := KK) (a := yy) (b := fun y => y) (P := (yw ≤ ·)) h .of_discrete measurable_id KK_meas mE KK_symm sE e3 e2
      (.of_forall yy_ge) P fun s t hs ht => (both s t hs ht).1
    --> h1 : OpLe (fun x y => KK x y) (MM.restrict (Set.Ioi yw)) (MM.restrict (Set.Ioi yw)) (ENNReal.ofReal q + ENNReal.ofReal epsOp + ENNReal.ofReal epsOp)
    exact (OpLe.transfer (S := KK) (a := fun y => y) (b := fun y => y) (P := fun _ => True) h1 measurable_id measurable_id KK_meas mE KK_symm sE e2 e1
      (by simp) (by simp) fun s t _ _ => wall s t).mono sum
  --> h : OpLe KK MM MM (ENNReal.ofReal q)
  --> ⊢ OpLe (fun i j => KK (yy i) (yy j)) (weighted ww) (weighted ww) (ENNReal.ofReal (q + 4 * epsOp))
  · have h1 := OpLe.transfer (S := KK) (a := fun y => y) (b := fun y => y) (P := fun _ => True) h measurable_id measurable_id KK_meas mE KK_symm sE e1 e2
      (by simp) (by simp) fun s t _ _ => le_add_right (setLIntegral_le_lintegral _ _)
    --> h1 : OpLe (fun x y => KK x y) (MM.restrict (Set.Ioi yw)) (MM.restrict (Set.Ioi yw)) (ENNReal.ofReal q + ENNReal.ofReal epsOp + ENNReal.ofReal epsOp)
    exact (OpLe.transfer (S := KK) (a := fun y => y) (b := yy) (P := (yw ≤ ·)) h1 measurable_id .of_discrete KK_meas mE KK_symm sE e2 e3
      P (.of_forall yy_ge) fun s t hs ht => (both s t hs ht).2).mono sum

end PBD

/-! ## 5. The tail almost solves the eigenvalue equation -/

namespace PBD
open MeasureTheory Filter Topology Finset Numerics
open Complex (I)
variable [H : Fact Facts]

lemma exp_remainder (J : ℕ) {t : ℝ} (ht : 0 ≤ t) : |Real.exp (-t) - ∑ j ∈ range J, (-t) ^ j / j.factorial| ≤ t ^ J / J.factorial := by
  induction J generalizing t with
  --> ⊢ |Real.exp (-t) - ∑ j ∈ range 0, (-t) ^ j / ↑j.factorial| ≤ t ^ 0 / ↑(Nat.factorial 0)
  | zero => simpa
  | succ J ih =>
    --> ih : ∀ {t : ℝ}, 0 ≤ t → |Real.exp (-t) - ∑ j ∈ range J, (-t) ^ j / ↑j.factorial| ≤ t ^ J / ↑J.factorial
    --> ⊢ |Real.exp (-t) - ∑ j ∈ range (J + 1), (-t) ^ j / ↑j.factorial| ≤ t ^ (J + 1) / ↑(J + 1).factorial
    have d : ∀ (j : ℕ) (x : ℝ), HasDerivAt (fun x : ℝ => x ^ (j + 1) / (j + 1).factorial) (x ^ j / j.factorial) x := fun j x =>
      ((hasDerivAt_pow _ x).div_const _).congr_deriv (by simp [Nat.factorial_succ]; /-> j : ℕ;  x : ℝ  ⊢ (↑j + 1) * x ^ j / ((↑j + 1) * ↑j.factorial) = x ^ j / ↑j.factorial -/ field_simp)
    have D : ∀ x : ℝ, HasDerivAt (fun t => Real.exp (-t) - ∑ j ∈ range (J + 1), (-t) ^ j / j.factorial)
        ((Real.exp (-x) - ∑ j ∈ range J, (-x) ^ j / j.factorial) * -1) x := fun x => by
      --> x : ℝ  ⊢ HasDerivAt (fun t => …) ((Real.exp (-x) - ∑ j ∈ range J, (-x) ^ j / ↑j.factorial) * -1) x
      simp only [sum_range_succ', pow_zero]
      --> ⊢ HasDerivAt (fun t => Real.exp (-t) - (∑ k ∈ range J, (-t) ^ (k + 1) / ↑(k + 1).factorial + 1 / ↑(Nat.factorial 0))) … x
      exact ((Real.hasDerivAt_exp (-x)).sub ((HasDerivAt.fun_sum fun j _ => d j (-x)).add_const _)).comp x (hasDerivAt_neg' x)
    exact image_norm_le_of_norm_deriv_right_le_deriv_boundary (a := 0) (b := t) (fun x _ => (D x).continuousAt.continuousWithinAt)
      (fun x _ => (D x).hasDerivWithinAt) (by simp [sum_range_succ']) (d J) (fun x hx => by simpa only [norm_mul, norm_neg, norm_one, mul_one, Real.norm_eq_abs] using ih hx.1) ⟨ht, le_rfl⟩

lemma morse_remainder {N : ℕ} (hN : 0 < N) {u : ℝ} (hu : 0 ≤ u) :
    |Real.exp (-dd * (u - 1) ^ 2) - ∑ l ∈ range N, morse l * u ^ l| ≤ morseRem N * u ^ N := by
  have d0 := dd_pos
  --> d0 : 0 < dd
  have m1 : Real.exp (-dd * (u - 1) ^ 2) ≤ 1 := Real.exp_le_one_iff.2 (by nlinarith [sq_nonneg (u - 1)])
  have bS : ∀ l ≤ N, |morse l| ≤ ∑ e ∈ range (N + 1), |morse e| := fun l hl =>
    single_le_sum (f := fun e => |morse e|) (fun _ _ => abs_nonneg _) (mem_range.2 (by omega))
  have S0 := (abs_nonneg _).trans (bS 0 hN.le)
  --> S0 : 0 ≤ ∑ e ∈ range (N + 1), |morse e|
  rw [morseRem]
  --> ⊢ … ≤ (1 + (∑ e ∈ range (N + 1), |morse e|) * (1 + Real.exp dd * (↑N + 2 * dd))) * u ^ N
  rcases le_total 1 u with u1 | u1
  --> u1 : 1 ≤ u
  · have a : |∑ l ∈ range N, morse l * u ^ l| ≤ (∑ e ∈ range (N + 1), |morse e|) * u ^ N := by
      rw [sum_mul, sum_range_succ]
      --> ⊢ |∑ l ∈ range N, morse l * u ^ l| ≤ ∑ x ∈ range N, |morse x| * u ^ N + |morse N| * u ^ N
      refine le_add_of_le_of_nonneg ((abs_sum_le_sum_abs _ _).trans (sum_le_sum fun l hl => ?_)) (by positivity)
      --> l : ℕ;  hl : l ∈ range N  ⊢ |morse l * u ^ l| ≤ |morse l| * u ^ N
      rw [abs_mul, abs_pow, abs_of_nonneg hu]; /-> ⊢ |morse l| * u ^ l ≤ |morse l| * u ^ N -/ exact mul_le_mul_of_nonneg_left (pow_le_pow_right₀ u1 (mem_range.1 hl).le) (abs_nonneg _)
    refine (abs_sub _ _).trans ?_
    --> ⊢ |Real.exp (-dd * (u - 1) ^ 2)| + |∑ l ∈ range N, morse l * u ^ l| ≤ …
    rw [Real.abs_exp]
    --> ⊢ Real.exp (-dd * (u - 1) ^ 2) + |∑ l ∈ range N, morse l * u ^ l| ≤ …
    linarith [one_le_pow₀ u1 (n := N), show 0 ≤ (∑ e ∈ range (N + 1), |morse e|) * (Real.exp dd * (N + 2 * dd)) * u ^ N by positivity]
  --> u1 : u ≤ 1
  generalize ∑ e ∈ range (N + 1), |morse e| = S at *
  --> S : ℝ;  bS : ∀ l ≤ N, |morse l| ≤ S;  S0 : 0 ≤ S
  --> ⊢ … ≤ (1 + S * (1 + Real.exp dd * (↑N + 2 * dd))) * u ^ N
  obtain ⟨N, rfl⟩ := Nat.exists_eq_add_of_le' hN
  --> hN : 0 < N + Nat.succ 0;  bS : ∀ l ≤ N + Nat.succ 0, |morse l| ≤ S
  --> ⊢ |Real.exp (-dd * (u - 1) ^ 2) - ∑ l ∈ range (N + Nat.succ 0), morse l * u ^ l| ≤ (1 + S * (1 + Real.exp dd * (↑(N + Nat.succ 0) + 2 * dd))) * u ^ (N + Nat.succ 0)
  have T : ∀ (N : ℕ) (x : ℝ), HasDerivAt (fun x => ∑ l ∈ range (N + 1), morse l * x ^ l)
      (2 * dd * (1 - x) * ∑ l ∈ range (N + 1), morse l * x ^ l + (2 * dd * morse N * x - (N + 1) * morse (N + 1)) * x ^ N) x := fun N x => by
    --> hN : 0 < N✝ + Nat.succ 0;  bS : ∀ l ≤ N✝ + Nat.succ 0, |morse l| ≤ S;  x : ℝ
    --> ⊢ HasDerivAt (fun x => ∑ l ∈ range (N + 1), morse l * x ^ l) (2 * dd * (1 - x) * ∑ l ∈ range (N + 1), morse l * x ^ l + (2 * dd * morse N * x - (↑N + 1) * morse (N + 1)) * x ^ N) x
    induction N with
    | zero =>
      --> hN : 0 < N + Nat.succ 0;  bS : ∀ l ≤ N + Nat.succ 0, |morse l| ≤ S
      --> ⊢ HasDerivAt (fun x => ∑ l ∈ range (0 + 1), morse l * x ^ l) (2 * dd * (1 - x) * ∑ l ∈ range (0 + 1), morse l * x ^ l + (2 * dd * morse 0 * x - (↑0 + 1) * morse (0 + 1)) * x ^ 0) x
      simp only [zero_add, range_one, sum_singleton, pow_zero]
      --> ⊢ HasDerivAt (fun x => morse 0 * 1) (2 * dd * (1 - x) * (morse 0 * 1) + (2 * dd * morse 0 * x - (↑0 + 1) * morse 1) * 1) x
      exact (hasDerivAt_const _ _).congr_deriv (by rw [morse.eq_1 1]; simp; /-> ⊢ 0 = 2 * dd * (1 - x) * morse 0 + (2 * dd * morse 0 * x - 2 * dd * morse 0) -/ ring)
    | succ N ih =>
      --> ih : HasDerivAt (fun x => ∑ l ∈ range (N + 1), morse l * x ^ l) (2 * dd * (1 - x) * ∑ l ∈ range (N + 1), morse l * x ^ l + (2 * dd * morse N * x - (↑N + 1) * morse (N + 1)) * x ^ N) x
      --> ⊢ HasDerivAt (fun x => ∑ l ∈ range (N + 1 + 1), morse l * x ^ l) (2 * dd * (1 - x) * ∑ l ∈ range (N + 1 + 1), morse l * x ^ l + (2 * dd * morse (N + 1) * x - (↑(N + 1) + 1) * morse (N + 1 + 1)) * x ^ (N + 1)) x
      simp only [sum_range_succ _ (N + 1)]
      --> ⊢ HasDerivAt (fun x => ∑ l ∈ range (N + 1), morse l * x ^ l + morse (N + 1) * x ^ (N + 1)) (2 * dd * (1 - x) * (∑ l ∈ range (N + 1), morse l * x ^ l + morse (N + 1) * x ^ (N + 1)) + …) x
      refine (ih.fun_add ((hasDerivAt_pow _ x).const_mul _)).congr_deriv ?_
      --> ⊢ 2 * dd * (1 - x) * … + (2 * dd * morse N * x - (↑N + 1) * morse (N + 1)) * x ^ N + morse (N + 1) * (↑(N + 1) * x ^ (N + 1 - 1)) = … + …
      rw [morse.eq_1 (N + 1 + 1)]; simp; field_simp; /-> ⊢ 2 * dd * (1 - x) * ∑ x_1 ∈ range (N + 1), morse x_1 * x ^ x_1 + (2 * dd * x * morse N - (↑N + 1) * morse (N + 1)) * x ^ N + (↑N + 1) * morse (N + 1) * x ^ N = 2 * dd * ((1 - x) * (∑ x_1 ∈ range (N + 1), morse x_1 * x ^ x_1 + morse (N + 1) * x ^ (N + 1)) + x ^ (N + 1) * (x * morse (N + 1) - (morse (N + 1) - morse N))) -/ ring
  have D : ∀ x : ℝ, HasDerivAt (fun x => (∑ l ∈ range (N + 1), morse l * x ^ l) * Real.exp (dd * (x - 1) ^ 2))
      ((2 * dd * morse N * x - (N + 1) * morse (N + 1)) * x ^ N * Real.exp (dd * (x - 1) ^ 2)) x := fun x =>
    ((T N x).fun_mul ((((hasDerivAt_id' x).sub_const 1).fun_pow 2).const_mul dd).exp).congr_deriv (by simp; /-> x : ℝ  ⊢ (2 * dd * (1 - x) * ∑ l ∈ range (N + 1), morse l * x ^ l + (2 * dd * morse N * x - (↑N + 1) * morse (N + 1)) * x ^ N) * Real.exp (dd * (x - 1) ^ 2) + (∑ l ∈ range (N + 1), morse l * x ^ l) * (Real.exp (dd * (x - 1) ^ 2) * (dd * (2 * (x - 1)))) = (2 * dd * morse N * x - (↑N + 1) * morse (N + 1)) * x ^ N * Real.exp (dd * (x - 1) ^ 2) -/ ring)
  have B := norm_image_sub_le_of_norm_deriv_le_segment' (a := 0) (b := u) (C := (2 * dd * S * 1 + (N + 1) * S) * u ^ N * Real.exp dd)
    (fun x _ => (D x).hasDerivWithinAt) (fun x ⟨x0, xu⟩ => by
      --> x : ℝ;  x✝ : x ∈ Set.Ico 0 u;  x0 : 0 ≤ x;  xu : x < u
      --> ⊢ ‖(2 * dd * morse N * x - (↑N + 1) * morse (N + 1)) * x ^ N * Real.exp (dd * (x - 1) ^ 2)‖ ≤ (2 * dd * S * 1 + (↑N + 1) * S) * u ^ N * Real.exp dd
      refine norm_mul_le_of_le (norm_mul_le_of_le (norm_sub_le_of_le
        (norm_mul_le_of_le (norm_mul_le_of_le (Real.norm_of_nonneg (by positivity)).le (bS _ (by omega))) ((Real.norm_of_nonneg x0).trans_le (by linarith)))
        (norm_mul_le_of_le (Real.norm_of_nonneg (by positivity)).le (bS _ le_rfl))) ?_) ?_
      --> ⊢ ‖x ^ N‖ ≤ u ^ N
      · rw [norm_pow, Real.norm_of_nonneg x0]; /-> ⊢ x ^ N ≤ u ^ N -/ gcongr
      --> ⊢ ‖Real.exp (dd * (x - 1) ^ 2)‖ ≤ Real.exp dd
      · rw [Real.norm_eq_abs, Real.abs_exp]; gcongr; exact mul_le_of_le_one_right d0.le (by nlinarith)) u ⟨hu, le_rfl⟩
  --> B : ‖(∑ l ∈ range (N + 1), morse l * u ^ l) * Real.exp (dd * (u - 1) ^ 2) - (∑ l ∈ range (N + 1), morse l * 0 ^ l) * Real.exp (dd * (0 - 1) ^ 2)‖ ≤ (2 * dd * S * 1 + (↑N + 1) * S) * u ^ N * Real.exp dd * (u - 0)
  have z : (∑ l ∈ range (N + 1), morse l * 0 ^ l) * Real.exp (dd * (0 - 1) ^ 2) = 1 := by
    rw [sum_range_succ', morse.eq_1 0]; /-> ⊢ (∑ k ∈ range N, morse (k + 1) * 0 ^ (k + 1) + (if 0 = 0 then Real.exp (-dd) else 2 * dd * (morse (0 - 1) - if 0 = 1 then 0 else morse (0 - 2)) / ↑0) * 0 ^ 0) * Real.exp (dd * (0 - 1) ^ 2) = 1 -/ simp [← Real.exp_add]
  rw [z, norm_sub_rev] at B
  --> B : ‖1 - (∑ l ∈ range (N + 1), morse l * u ^ l) * Real.exp (dd * (u - 1) ^ 2)‖ ≤ (2 * dd * S * 1 + (↑N + 1) * S) * u ^ N * Real.exp dd * (u - 0)
  have := norm_mul_le_of_le B ((Real.norm_of_nonneg (Real.exp_pos _).le).trans_le m1)
  --> this : ‖(1 - (∑ l ∈ range (N + 1), morse l * u ^ l) * Real.exp (dd * (u - 1) ^ 2)) * Real.exp (-dd * (u - 1) ^ 2)‖ ≤ (2 * dd * S * 1 + (↑N + 1) * S) * u ^ N * Real.exp dd * (u - 0) * 1
  rw [sub_mul, mul_assoc, ← Real.exp_add, ← add_mul, add_neg_cancel, zero_mul, Real.exp_zero, one_mul, mul_one] at this
  --> this : ‖Real.exp (-dd * (u - 1) ^ 2) - ∑ l ∈ range (N + 1), morse l * u ^ l‖ ≤ …
  refine le_trans this ?_
  --> ⊢ (2 * dd * S * 1 + (↑N + 1) * S) * u ^ N * Real.exp dd * (u - 0) * 1 ≤ …
  have p : 0 ≤ (S + 1) * u ^ N * u := by positivity
  push_cast; /-> ⊢ … ≤ (1 + S * (1 + Real.exp dd * (↑N + 1 + 2 * dd))) * u ^ (N + 1) -/ linear_combination p

/-- Moments of a Gaussian. -/
noncomputable def Mo (p : ℕ) (s : ℂ) : ℂ := ∫ d : ℝ, d ^ p * Complex.exp (-cc * d ^ 2 + s * d)

lemma Mo_integrable (p : ℕ) (s : ℂ) : Integrable fun d : ℝ => d ^ p * Complex.exp (-cc * d ^ 2 + s * d) := by
  refine integrable_of_env (C := Real.exp ((p + |s.re| + 1) ^ 2 / (4 * cc))) (x := 0) one_pos (by fun_prop) fun d => ?_
  --> d : ℝ  ⊢ ‖…‖ ≤ Real.exp ((↑p + |s.re| + 1) ^ 2 / (4 * cc)) * Real.exp (-(|d - 0| / 1))
  have : ‖(d : ℂ) ^ p‖ ≤ Real.exp (p * |d|) := by
    rw [Real.exp_nat_mul, norm_pow, Complex.norm_real, Real.norm_eq_abs]; gcongr; /-> ⊢ |d| ≤ Real.exp |d| -/ linarith [Real.add_one_le_exp |d|]
  refine (norm_mul_le_of_le this (Complex.norm_exp _).le).trans ?_
  --> ⊢ Real.exp (↑p * |d|) * Real.exp (-↑cc * ↑d ^ 2 + s * ↑d).re ≤ …
  rw [show (-cc * d ^ 2 + s * d : ℂ).re = -cc * d ^ 2 + s.re * d by simp [sq], ← Real.exp_add, ← Real.exp_add, Real.exp_le_exp, sub_zero]
  --> ⊢ ↑p * |d| + (-cc * d ^ 2 + s.re * d) ≤ (↑p + |s.re| + 1) ^ 2 / (4 * cc) + -(|d| / 1)
  linarith [square_le (p + |s.re| + 1) d, abs_mul s.re d ▸ le_abs_self (s.re * d)]

lemma Mo_zero (s : ℂ) : Mo 0 s = rootPi * Complex.exp (s ^ 2 / (4 * cc)) := by
  have c0 := cc_pos
  --> c0 : 0 < cc
  have := integral_cexp_quadratic (b := -cc) (by simpa) s 0
  --> this : ∫ (x : ℝ), Complex.exp (-↑cc * ↑x ^ 2 + s * ↑x + 0) = (↑Real.pi / - -↑cc) ^ (1 / 2) * Complex.exp (0 - s ^ 2 / (4 * -↑cc))
  simp only [add_zero] at this
  --> this : ∫ (x : ℝ), Complex.exp (-↑cc * ↑x ^ 2 + s * ↑x) = …
  simp only [Mo, pow_zero, one_mul, this, rootPi, Real.sqrt_eq_rpow]
  --> ⊢ (↑Real.pi / - -↑cc) ^ (1 / 2) * Complex.exp (0 - s ^ 2 / (4 * -↑cc)) = ↑((Real.pi / cc) ^ (1 / 2)) * Complex.exp (s ^ 2 / (4 * ↑cc))
  rw [Complex.ofReal_cpow (by positivity)]; /-> ⊢ … = ↑(Real.pi / cc) ^ ↑(1 / 2) * Complex.exp (s ^ 2 / (4 * ↑cc)) -/ simp [div_neg]

lemma Mo_succ (p : ℕ) (s : ℂ) : 2 * cc * Mo (p + 1) s = s * Mo p s + p * Mo (p - 1) s := by
  have i := fun (a : ℂ) p => (Mo_integrable p s).const_mul a
  --> i : ∀ (a : ℂ) (p : ℕ), Integrable (fun x => a * (↑x ^ p * Complex.exp (-↑cc * ↑x ^ 2 + s * ↑x))) volume
  have := integral_eq_zero_of_hasDerivAt_of_integrable (fun d : ℝ => ((hasDerivAt_pow p (d : ℂ)).fun_mul
    (((hasDerivAt_pow 2 (d : ℂ)).const_mul (-cc : ℂ)).fun_add ((hasDerivAt_id' (d : ℂ)).const_mul s)).cexp).comp_ofReal.congr_deriv (by simp; /-> d : ℝ  ⊢ ↑p * ↑d ^ (p - 1) * Complex.exp (-(↑cc * ↑d ^ 2) + s * ↑d) + ↑d ^ p * (Complex.exp (-(↑cc * ↑d ^ 2) + s * ↑d) * (-(↑cc * (2 * ↑d)) + s)) = s * (↑d ^ p * Complex.exp (-(↑cc * ↑d ^ 2) + s * ↑d)) + ↑p * (↑d ^ (p - 1) * Complex.exp (-(↑cc * ↑d ^ 2) + s * ↑d)) - 2 * ↑cc * (↑d ^ (p + 1) * Complex.exp (-(↑cc * ↑d ^ 2) + s * ↑d)) -/ ring))
    (((i s p).add (i p (p - 1))).sub (i (2 * cc) (p + 1))) (Mo_integrable p s)
  --> this : ∫ (x : ℝ), (((fun x => s * (↑x ^ p * Complex.exp (-↑cc * ↑x ^ 2 + s * ↑x))) + fun x => ↑p * (↑x ^ (p - 1) * Complex.exp (-↑cc * ↑x ^ 2 + s * ↑x))) - fun x => 2 * ↑cc * (↑x ^ (p + 1) * Complex.exp (-↑cc * ↑x ^ 2 + s * ↑x))) x = 0
  rw [integral_sub' ((i _ _).add (i _ _)) (i _ _), integral_add' (i _ _) (i _ _)] at this
  --> this : ((∫ (a : ℝ), s * (↑a ^ p * Complex.exp (-↑cc * ↑a ^ 2 + s * ↑a))) + ∫ (a : ℝ), ↑p * (↑a ^ (p - 1) * Complex.exp (-↑cc * ↑a ^ 2 + s * ↑a))) - ∫ (a : ℝ), 2 * ↑cc * (↑a ^ (p + 1) * Complex.exp (-↑cc * ↑a ^ 2 + s * ↑a)) = 0
  simp only [integral_const_mul] at this
  --> this : ((s * ∫ (a : ℝ), ↑a ^ p * …) + ↑p * ∫ (a : ℝ), ↑a ^ (p - 1) * …) - 2 * ↑cc * ∫ (a : ℝ), ↑a ^ (p + 1) * … = 0
  exact (sub_eq_zero.1 this).symm

lemma Mo_shift (s : ℂ) (r : ℝ) : ∃ A : ℂ, ∀ p, Mo p (s + 2 * cc * r) = A * ∑ e ∈ range (p + 1), p.choose e * r ^ (p - e) * Mo e s := by
  refine ⟨Complex.exp (cc * r ^ 2 + s * r), fun p => ?_⟩
  --> p : ℕ  ⊢ Mo p (s + 2 * ↑cc * ↑r) = Complex.exp (↑cc * ↑r ^ 2 + s * ↑r) * …
  rw [Mo, ← integral_add_right_eq_self _ r]
  --> ⊢ ∫ (x : ℝ), ↑(x + r) ^ p * Complex.exp (-↑cc * ↑(x + r) ^ 2 + (s + 2 * ↑cc * ↑r) * ↑(x + r)) ∂volume = …
  simp only [Mo, ← integral_const_mul]
  --> ⊢ … = Complex.exp (↑cc * ↑r ^ 2 + s * ↑r) * ∑ e ∈ range (p + 1), ∫ (a : ℝ), ↑(p.choose e) * ↑r ^ (p - e) * (↑a ^ e * Complex.exp (-↑cc * ↑a ^ 2 + s * ↑a))
  rw [← integral_finsetSum _ fun e _ => (Mo_integrable e s).const_mul _, ← integral_const_mul]
  --> ⊢ … = ∫ (a : ℝ), Complex.exp (↑cc * ↑r ^ 2 + s * ↑r) * ∑ i ∈ range (p + 1), ↑(p.choose i) * ↑r ^ (p - i) * (↑a ^ i * …)
  congr 1; ext d
  --> d : ℝ
  --> ⊢ ↑(d + r) ^ p * Complex.exp (-↑cc * ↑(d + r) ^ 2 + (s + 2 * ↑cc * ↑r) * ↑(d + r)) = Complex.exp (↑cc * ↑r ^ 2 + s * ↑r) * ∑ i ∈ range (p + 1), ↑(p.choose i) * ↑r ^ (p - i) * (↑d ^ i * Complex.exp (-↑cc * ↑d ^ 2 + s * ↑d))
  rw [show (-cc * (d + r : ℝ) ^ 2 + (s + 2 * cc * r) * (d + r : ℝ) : ℂ) = (cc * r ^ 2 + s * r) + (-cc * d ^ 2 + s * d) by push_cast; /-> ⊢ -↑cc * (↑d + ↑r) ^ 2 + (s + 2 * ↑cc * ↑r) * (↑d + ↑r) = ↑cc * ↑r ^ 2 + s * ↑r + (-↑cc * ↑d ^ 2 + s * ↑d) -/ ring,
    Complex.exp_add, Complex.ofReal_add, add_pow, sum_mul, mul_sum]
  --> ⊢ ∑ i ∈ range (p + 1), ↑d ^ i * ↑r ^ (p - i) * ↑(p.choose i) * (Complex.exp (↑cc * ↑r ^ 2 + s * ↑r) * …) = ∑ i ∈ range (p + 1), Complex.exp (↑cc * ↑r ^ 2 + s * ↑r) * (↑(p.choose i) * ↑r ^ (p - i) * (↑d ^ i * Complex.exp (-↑cc * ↑d ^ 2 + s * ↑d)))
  exact sum_congr rfl fun e _ => by ring

def cx (f : ℕ → ℝ) : ℂ := ⟨f 0, f 1⟩
noncomputable def sC (k n m : ℕ) : ℂ := rate k n m + sim k * I
noncomputable def stepC (s : ℂ) (j : ℕ) : ℂ := (-(cc * rho)) ^ j / j.factorial * Mo (2 * j) (s + al * j)
@[simp] lemma cx_re (f) : (cx f).re = f 0 := rfl
@[simp] lemma cx_im (f) : (cx f).im = f 1 := rfl
@[simp] lemma sC_re (k n m) : (sC k n m).re = rate k n m := by simp [sC]
@[simp] lemma sC_im (k n m) : (sC k n m).im = sim k := by simp [sC]
lemma cx_le (f) : ‖cx f‖ ≤ |f 0| + |f 1| := Complex.norm_le_abs_re_add_abs_im _

lemma herm_eq (k n : ℕ) : ∀ e < 2 * mord k n, Mo e (sC k n 0) = Mo 0 (sC k n 0) * (al / (2 * cc)) ^ e * cx (herm k n e) := by
  have c0 : (cc : ℂ) ≠ 0 := by simpa using cc_pos.ne'
  have a0 : (al : ℂ) ≠ 0 := by simpa using al_pos.ne'
  intro e
  --> e : ℕ
  --> ⊢ e < 2 * mord k n → Mo e (sC k n 0) = Mo 0 (sC k n 0) * (↑al / (2 * ↑cc)) ^ e * cx (herm k n e)
  induction e using Nat.strong_induction_on with
  | _ e ih =>
    --> ih : ∀ m < e, m < 2 * mord k n → Mo m (sC k n 0) = Mo 0 (sC k n 0) * (↑al / (2 * ↑cc)) ^ m * cx (herm k n m)
    intro he
    --> he : e < 2 * mord k n
    rcases e with _ | e
    --> ih : ∀ m < 0, m < 2 * mord k n → Mo m (sC k n 0) = Mo 0 (sC k n 0) * (↑al / (2 * ↑cc)) ^ m * cx (herm k n m)
    --> he : 0 < 2 * mord k n  ⊢ Mo 0 (sC k n 0) = Mo 0 (sC k n 0) * (↑al / (2 * ↑cc)) ^ 0 * cx (herm k n 0)
    · rw [show cx (herm k n 0) = 1 by rw [cx, herm, herm.eq_1 k n 0 1]; simp; rfl]; /-> ⊢ Mo 0 (sC k n 0) = Mo 0 (sC k n 0) * (↑al / (2 * ↑cc)) ^ 0 * 1 -/ simp
    --> ih : ∀ m < e + 1, m < 2 * mord k n → Mo m (sC k n 0) = Mo 0 (sC k n 0) * (↑al / (2 * ↑cc)) ^ m * cx (herm k n m)
    --> he : e + 1 < 2 * mord k n
    --> ⊢ Mo (e + 1) (sC k n 0) = Mo 0 (sC k n 0) * (↑al / (2 * ↑cc)) ^ (e + 1) * cx (herm k n (e + 1))
    have r : cx (herm k n (e + 1)) = sC k n 0 / al * cx (herm k n e) + e * hermStep * cx (herm k n (e - 1)) := by
      rw [cx, herm, herm.eq_1 k n (e + 1) 1]
      apply Complex.ext <;> norm_num [show e + 1 - 2 = e - 1 by omega, he.not_ge, hermRe, hermIm, rate, sub_eq_add_neg]
    refine mul_left_cancel₀ (mul_ne_zero two_ne_zero c0) ?_
    --> ⊢ 2 * ↑cc * Mo (e + 1) (sC k n 0) = 2 * ↑cc * (… * cx (herm k n (e + 1)))
    rw [Mo_succ, r, ih e (by omega) (by omega), ih (e - 1) (by omega) (by omega), hermStep]
    --> ⊢ sC k n 0 * (Mo 0 (sC k n 0) * (↑al / (2 * ↑cc)) ^ e * cx (herm k n e)) + ↑e * (Mo 0 (sC k n 0) * (↑al / (2 * ↑cc)) ^ (e - 1) * cx (herm k n (e - 1))) = 2 * ↑cc * (… * (sC k n 0 / ↑al * cx (herm k n e) + ↑e * ↑(2 * cc / al ^ 2) * cx (herm k n (e - 1))))
    rcases e with _ | e
    --> ih : ∀ m < 0 + 1, m < 2 * mord k n → Mo m (sC k n 0) = Mo 0 (sC k n 0) * (↑al / (2 * ↑cc)) ^ m * cx (herm k n m)
    --> he : 0 + 1 < 2 * mord k n
    --> r : cx (herm k n (0 + 1)) = sC k n 0 / ↑al * cx (herm k n 0) + ↑0 * ↑hermStep * cx (herm k n (0 - 1))
    --> ⊢ sC k n 0 * (Mo 0 (sC k n 0) * (↑al / (2 * ↑cc)) ^ 0 * cx (herm k n 0)) + ↑0 * (Mo 0 (sC k n 0) * (↑al / (2 * ↑cc)) ^ (0 - 1) * cx (herm k n (0 - 1))) = 2 * ↑cc * (Mo 0 (sC k n 0) * (↑al / (2 * ↑cc)) ^ (0 + 1) * (sC k n 0 / ↑al * cx (herm k n 0) + ↑0 * ↑(2 * cc / al ^ 2) * cx (herm k n (0 - 1))))
    · simp; /-> ⊢ sC k n 0 * (Mo 0 (sC k n 0) * cx (herm k n 0)) = 2 * ↑cc * (Mo 0 (sC k n 0) * (↑al / (2 * ↑cc)) * (sC k n 0 / ↑al * cx (herm k n 0))) -/ field_simp
    --> ih : ∀ m < e + 1 + 1, …;  he : e + 1 + 1 < 2 * mord k n
    --> r : cx (herm k n (e + 1 + 1)) = sC k n 0 / ↑al * cx (herm k n (e + 1)) + ↑(e + 1) * ↑hermStep * cx (herm k n (e + 1 - 1))
    --> ⊢ sC k n 0 * (… * cx (herm k n (e + 1))) + ↑(e + 1) * (Mo 0 (sC k n 0) * (↑al / (2 * ↑cc)) ^ (e + 1 - 1) * cx (herm k n (e + 1 - 1))) = 2 * ↑cc * (Mo 0 (sC k n 0) * (↑al / (2 * ↑cc)) ^ (e + 1 + 1) * (sC k n 0 / ↑al * cx (herm k n (e + 1)) + ↑(e + 1) * ↑(2 * cc / al ^ 2) * cx (herm k n (e + 1 - 1))))
    · simp only [Nat.add_sub_cancel, pow_succ _ (e + 1), pow_succ _ e]; push_cast; /-> ⊢ sC k n 0 * (Mo 0 (sC k n 0) * ((↑al / (2 * ↑cc)) ^ e * (↑al / (2 * ↑cc))) * cx (herm k n (e + 1))) + (↑e + 1) * (Mo 0 (sC k n 0) * (↑al / (2 * ↑cc)) ^ e * cx (herm k n e)) = 2 * ↑cc * (Mo 0 (sC k n 0) * ((↑al / (2 * ↑cc)) ^ e * (↑al / (2 * ↑cc)) * (↑al / (2 * ↑cc))) * (… + (↑e + 1) * (2 * ↑cc / ↑al ^ 2) * cx (herm k n e))) -/ field_simp

lemma step_eq {k n i j : ℕ} (h : i + j < mord k n) : cx (step k n (i + j) i) = stepC (sC k n i) j := by
  have c0 : (cc : ℂ) ≠ 0 := by simpa using cc_pos.ne'
  obtain ⟨A, hA⟩ := Mo_shift (sC k n 0) (al / (2 * cc) * (i + j + i : ℕ))
  --> A : ℂ
  --> hA : ∀ (p : ℕ), Mo p (sC k n 0 + 2 * ↑cc * ↑(al / (2 * cc) * ↑(i + j + i))) = A * ∑ e ∈ range (p + 1), ↑(p.choose e) * ↑(al / (2 * cc) * ↑(i + j + i)) ^ (p - e) * Mo e (sC k n 0)
  rw [show sC k n 0 + 2 * cc * (al / (2 * cc) * (i + j + i : ℕ) : ℝ) = sC k n i + al * j by simp only [sC, rate]; push_cast; field_simp; ring] at hA
  --> hA : ∀ (p : ℕ), Mo p (sC k n i + ↑al * ↑j) = …
  have g : cx (gauss k n (i + j + i)) = Mo 0 (sC k n i + al * j) := by
    have : (sC k n i + al * j) ^ 2 / (4 * cc) = ⟨((sre k + aa * n + al * (i + j + i : ℕ)) ^ 2 - sim k ^ 2) / (4 * cc),
        (sre k + aa * n + al * (i + j + i : ℕ)) * sim k / (2 * cc)⟩ := by
      rw [← div_div]; /-> ⊢ (sC k n i + ↑al * ↑j) ^ 2 / 4 / ↑cc = … -/ apply Complex.ext <;> simp [sq, rate] <;> ring
    rw [Mo_zero, this]
    --> ⊢ cx (gauss k n (i + j + i)) = ↑rootPi * Complex.exp { re := ((sre k + aa * ↑n + al * ↑(i + j + i)) ^ 2 - sim k ^ 2) / (4 * cc), im := (sre k + aa * ↑n + al * ↑(i + j + i)) * sim k / (2 * cc) }
    apply Complex.ext <;> simp [gauss, show ¬ 2 * mord k n ≤ i + j + i by omega, Complex.exp_re, Complex.exp_im, mul_assoc]
  have s : cx (step k n (i + j) i) = stiff j * (cx (gauss k n (i + j + i)) * cx (shifted k n j (i + j + i))) := by
    apply Complex.ext <;> simp [step, h, -mul_eq_mul_left_iff] <;> ring
  have t : cx (shifted k n j (i + j + i)) = ∑ e ∈ range (2 * j + 1), binom j e * intPow (i + j + i) (2 * j - e) * cx (herm k n e) := by
    apply Complex.ext <;> simp [shifted, hermThin]
  have u : (stiff j : ℂ) = (-(cc * rho)) ^ j / j.factorial * (al / (2 * cc)) ^ (2 * j) := by
    rw [stiff, pow_mul, div_mul_eq_mul_div, ← mul_pow]; push_cast; congr 2; field_simp; /-> ⊢ -(↑rho * ↑al ^ 2 * 2 ^ 2) = -(↑rho * ↑al ^ 2 * 4) -/ ring
  rw [s, t, g, u, stepC, hA 0, hA (2 * j), zero_add, sum_range_one]
  --> ⊢ (-(↑cc * ↑rho)) ^ j / ↑j.factorial * (↑al / (2 * ↑cc)) ^ (2 * j) * (A * (↑(Nat.choose 0 0) * ↑(al / (2 * cc) * ↑(i + j + i)) ^ (0 - 0) * Mo 0 (sC k n 0)) * ∑ e ∈ range (2 * j + 1), ↑(binom j e) * ↑(intPow (i + j + i) (2 * j - e)) * cx (herm k n e)) = (-(↑cc * ↑rho)) ^ j / ↑j.factorial * (A * ∑ e ∈ range (2 * j + 1), ↑((2 * j).choose e) * ↑(al / (2 * cc) * ↑(i + j + i)) ^ (2 * j - e) * Mo e (sC k n 0))
  simp only [mul_sum]
  --> ⊢ ∑ i_1 ∈ range (2 * j + 1), … * (… * (↑(binom j i_1) * ↑(intPow (i + j + i) (2 * j - i_1)) * cx (herm k n i_1))) = ∑ i_1 ∈ range (2 * j + 1), (-(↑cc * ↑rho)) ^ j / ↑j.factorial * (A * (↑((2 * j).choose i_1) * ↑(al / (2 * cc) * ↑(i + j + i)) ^ (2 * j - i_1) * Mo i_1 (sC k n 0)))
  refine sum_congr rfl fun e he => ?_
  --> e : ℕ;  he : e ∈ range (2 * j + 1)
  --> ⊢ … * (… * (↑(binom j e) * ↑(intPow (i + j + i) (2 * j - e)) * cx (herm k n e))) = (-(↑cc * ↑rho)) ^ j / ↑j.factorial * (A * (↑((2 * j).choose e) * ↑(al / (2 * cc) * ↑(i + j + i)) ^ (2 * j - e) * Mo e (sC k n 0)))
  have he := mem_range.1 he
  --> he : e < 2 * j + 1
  rw [herm_eq k n e (by omega), ← pow_mul_pow_sub _ (show e ≤ 2 * j by omega), binom, intPow]
  --> ⊢ (-(↑cc * ↑rho)) ^ j / ↑j.factorial * ((↑al / (2 * ↑cc)) ^ e * (↑al / (2 * ↑cc)) ^ (2 * j - e)) * (… * (↑↑((2 * j).choose e) * ↑(↑(i + j + i) ^ (2 * j - e)) * cx (herm k n e))) = (-(↑cc * ↑rho)) ^ j / ↑j.factorial * (A * (… * (Mo 0 (sC k n 0) * (↑al / (2 * ↑cc)) ^ e * cx (herm k n e))))
  simp only [Nat.sub_self, Nat.choose_self]; push_cast; simp only [mul_pow]; /-> ⊢ … * (A * (1 * ((↑al / (2 * ↑cc)) ^ 0 * (↑i + ↑j + ↑i) ^ 0) * Mo 0 (sC k n 0)) * (↑((2 * j).choose e) * (↑i + ↑j + ↑i) ^ (2 * j - e) * cx (herm k n e))) = (-(↑cc * ↑rho)) ^ j / ↑j.factorial * (A * (↑((2 * j).choose e) * ((↑al / (2 * ↑cc)) ^ (2 * j - e) * (↑i + ↑j + ↑i) ^ (2 * j - e)) * …)) -/ ring

noncomputable def Ker (x : ℝ) (s : ℂ) : ℂ := ∫ y : ℝ, Numerics.ker x y * Complex.exp (-s * y)

lemma norm_wave (s : ℂ) (y : ℝ) : ‖Complex.exp (-s * y)‖ = Real.exp (-s.re * y) := by simp [Complex.norm_exp]

lemma adm_wave {x : ℝ} (hx : yw ≤ x) (s : ℂ) :
    Adm (fun z => kerC x z * Complex.exp (-s * z)) (quadScale |s.re| s.im * Real.exp (-s.re * x)) x := by
  refine ⟨by unfold quadScale; positivity, by unfold kerC; fun_prop, fun z u hu => ?_⟩
  --> z : ℂ;  u : ℝ;  hu : u ≤ z.re
  --> ⊢ ‖kerC x z * Complex.exp (-s * z)‖ ≤ quadScale |s.re| s.im * Real.exp (-s.re * x) * Real.exp (2 * Gx u z.im) * env x z.re
  refine (norm_mul_le_of_le (kerC_le hx hu) (Complex.norm_exp _).le).trans ?_
  --> ⊢ Real.exp (Gx u z.im - cc * (z.re - x) ^ 2) * Real.exp (-s * z).re ≤ …
  simp only [env, quadScale, rough_eq, ← Real.exp_add, Real.exp_le_exp, Complex.mul_re, Complex.neg_re, Complex.neg_im]
  --> ⊢ Gx u z.im - cc * (z.re - x) ^ 2 + (-s.re * z.re - -s.im * z.im) ≤ ((|s.re| + 1 / AA) ^ 2 + s.im ^ 2) / (4 * cc) + -s.re * x + 2 * Gx u z.im + -(|z.re - x| / AA)
  have := cc_pos; have := rho_nonneg
  --> this✝ : 0 < cc;  this : 0 ≤ rho
  have g : cc * z.im ^ 2 ≤ Gx u z.im := le_add_of_nonneg_right (by positivity)
  have a := neg_le_abs (s.re * (z.re - x)); have b := le_abs_self (s.im * z.im)
  --> a : -(s.re * (z.re - x)) ≤ |s.re * (z.re - x)|;  b : s.im * z.im ≤ |s.im * z.im|
  have c := square_le |s.im| z.im
  --> c : |s.im| * |z.im| ≤ cc * z.im ^ 2 + |s.im| ^ 2 / (4 * cc)
  rw [abs_mul] at a b; rw [sq_abs] at c
  --> a : -(s.re * (z.re - x)) ≤ |s.re| * |z.re - x|;  b : s.im * z.im ≤ |s.im| * |z.im|
  --> c : |s.im| * |z.im| ≤ cc * z.im ^ 2 + s.im ^ 2 / (4 * cc)
  linear_combination square_le (|s.re| + 1 / AA) (z.re - x) + a + b + c + g

lemma Ker_integrable {x : ℝ} (hx : yw ≤ x) (s : ℂ) : Integrable fun y : ℝ => Numerics.ker x y * Complex.exp (-s * y) := by
  simpa only [Function.comp_def, kerC_real] using
    integrable_of_env AA_pos ((adm_wave hx s).diff.continuous.comp Complex.continuous_ofReal) (adm_wave hx s).real

lemma tail_facts : 0 < kap ∧ sim 0 = 0 ∧ 0 < nk ∧ 0 < nlen 0 ∧ 0 < nm ∧ 0 < theta ∧ theta < 1 ∧ 0 ≤ XX ∧ XX ≤ yy nr := H.out.2.2.2.2.2.2.1
lemma yw_le_XX : yw ≤ XX := (ymap_gt _).le.trans (H.out.2.1.2.2.2.2.trans tail_facts.2.2.2.2.2.2.2.1)
lemma rate_ge {k : ℕ} (hk : k ∈ range nk) (n m : ℕ) : kap ≤ rate k n m := by
  have := aa_pos; have := al_pos
  --> this✝ : 0 < aa;  this : 0 < al
  exact le_add_of_le_of_nonneg (le_add_of_le_of_nonneg (H.out.2.2.2.2.2.2.2.1 k (mem_range.1 hk)).1 (by positivity)) (by positivity)

lemma fade_le {s X x : ℝ} (hs : kap ≤ s) (hx : X ≤ x) : Real.exp (-s * x) ≤ fade s X * Real.exp (-kap * x) := by
  rw [fade, rough_eq, ← Real.exp_add]; gcongr; /-> ⊢ -s * x ≤ -(s - kap) * X + -kap * x -/ nlinarith

lemma rem_le {f : ℝ → ℂ} {K s x : ℝ} (J : ℕ) (K0 : 0 ≤ K) (hs : kap ≤ s) (hx : XX ≤ x)
    (h : ∀ y, ‖f y‖ ≤ K * ((cc * rho * Real.exp (-al * (x + y)) * (x - y) ^ 2) ^ J / J.factorial) * Real.exp (-cc * (x - y) ^ 2 - s * y)) :
    ‖∫ y, f y‖ ≤ K * rem s J * Real.exp (-kap * x) := by
  obtain ⟨-, -, -, -, -, t0, t1, -⟩ := tail_facts
  --> t0 : 0 < theta;  t1 : theta < 1
  have c0 := cc_pos; have r0 := rho_nonneg; have a0 := al_pos
  --> c0 : 0 < cc;  r0 : 0 ≤ rho;  a0 : 0 < al
  have b0 : 0 < cc * (1 - theta) := mul_pos c0 (sub_pos.2 t1)
  have t2 := (sub_pos.2 t1).ne'
  --> t2 : 1 - theta ≠ 0
  refine (norm_integral_le_of_norm_le (((integrable_exp_neg_mul_sq b0).comp_sub_left (x - (s + al * J) / (2 * (cc * (1 - theta))))).const_mul
    (K * (rho / theta) ^ J * Real.exp ((s + al * J) ^ 2 / (4 * (cc * (1 - theta))) - (s + 2 * al * J) * x))) (.of_forall fun y => (h y).trans ?_)).trans ?_
  --> y : ℝ
  --> ⊢ K * ((cc * rho * Real.exp (-al * (x + y)) * (x - y) ^ 2) ^ J / ↑J.factorial) * Real.exp (-cc * (x - y) ^ 2 - s * y) ≤ K * (rho / theta) ^ J * Real.exp ((s + al * ↑J) ^ 2 / (4 * (cc * (1 - theta))) - (s + 2 * al * ↑J) * x) * Real.exp (-(cc * (1 - theta)) * (x - (s + al * ↑J) / (2 * (cc * (1 - theta))) - y) ^ 2)
  · rw [show cc * rho * Real.exp (-al * (x + y)) * (x - y) ^ 2 = rho / theta * Real.exp (-al * (x + y)) * (theta * cc * (x - y) ^ 2) by field_simp,
      mul_pow, mul_div_assoc]
    --> ⊢ K * ((rho / theta * Real.exp (-al * (x + y))) ^ J * ((theta * cc * (x - y) ^ 2) ^ J / ↑J.factorial)) * … ≤ …
    grw [Real.pow_div_factorial_le_exp _ (by positivity) J]
    --> ⊢ K * (… * Real.exp (theta * cc * (x - y) ^ 2)) * … ≤ …
    rw [mul_pow, ← Real.exp_nat_mul]; simp only [mul_assoc, ← Real.exp_add]
    --> ⊢ K * ((rho / theta) ^ J * Real.exp (↑J * (-al * (x + y)) + theta * (cc * (x - y) ^ 2) + (-cc * (x - y) ^ 2 - s * y))) ≤ K * ((rho / theta) ^ J * Real.exp (… - (s + 2 * (al * ↑J)) * x + -(cc * (1 - theta)) * …))
    refine le_of_eq ?_; congr 3; field_simp; /-> ⊢ cc * (-(↑J * al * (x + y)) + theta * cc * (x - y) ^ 2 + (-(cc * (x - y) ^ 2) - y * s)) * 4 * (1 - theta) * 2 ^ 2 = 2 ^ 2 * ((s + ↑J * al) ^ 2 - x * cc * 4 * (1 - theta) * (s + ↑J * al * 2)) + -(4 * (x * cc * (1 - theta) * 2 - (s + ↑J * al) - y * cc * (1 - theta) * 2) ^ 2) -/ ring
  --> ⊢ ∫ (x_1 : ℝ), K * (rho / theta) ^ J * Real.exp ((s + al * ↑J) ^ 2 / (4 * (cc * (1 - theta))) - (s + 2 * al * ↑J) * x) * Real.exp (-(cc * (1 - theta)) * (x - (s + al * ↑J) / (2 * (cc * (1 - theta))) - x_1) ^ 2) ≤ K * rem s J * Real.exp (-kap * x)
  · rw [integral_const_mul, integral_sub_left_eq_self (fun y => Real.exp (-(cc * (1 - theta)) * y ^ 2)), integral_gaussian, mul_right_comm]
    --> ⊢ K * (rho / theta) ^ J * √(Real.pi / (cc * (1 - theta))) * … ≤ K * rem s J * Real.exp (-kap * x)
    simp only [rem, remScale, rough_eq, mul_assoc, ← Real.exp_add]
    --> ⊢ K * ((rho / theta) ^ J * (√(Real.pi / (cc * (1 - theta))) * Real.exp (… - (s + 2 * (al * ↑J)) * x))) ≤ K * ((rho / theta) ^ J * (√(Real.pi / (cc * (1 - theta))) * Real.exp ((s + al * ↑J) ^ 2 / (4 * (cc * (1 - theta))) - (s + 2 * (al * ↑J) - kap) * XX + -kap * x)))
    gcongr _ * (_ * (_ * Real.exp ?_))
    --> ⊢ … - (s + 2 * (al * ↑J)) * x ≤ … + -kap * x
    nlinarith only [hx, hs, show 0 ≤ al * J by positivity]

lemma Ker_expand {x : ℝ} {s : ℂ} (hs : kap ≤ s.re) (hx : XX ≤ x) (J : ℕ) :
    ‖Ker x s - ∑ j ∈ range J, stepC s j * Complex.exp (-(s + 2 * al * j) * x)‖ ≤ rem s.re J * Real.exp (-kap * x) := by
  have c0 := cc_pos; have r0 := rho_nonneg
  --> c0 : 0 < cc;  r0 : 0 ≤ rho
  have i := fun j : ℕ => (((Mo_integrable (2 * j) (s + al * j)).comp_sub_left x).const_mul ((-(cc * rho)) ^ j / j.factorial : ℂ)).mul_const
    (Complex.exp (-(s + 2 * al * j) * x))
  --> i : ∀ (j : ℕ), Integrable (fun x_1 => (-(↑cc * ↑rho)) ^ j / ↑j.factorial * (↑(x - x_1) ^ (2 * j) * Complex.exp (-↑cc * ↑(x - x_1) ^ 2 + (s + ↑al * ↑j) * ↑(x - x_1))) * Complex.exp (-(s + 2 * ↑al * ↑j) * ↑x)) volume
  have e := fun (p : ℕ) (s : ℂ) => (integral_sub_left_eq_self (fun d : ℝ => d ^ p * Complex.exp (-cc * d ^ 2 + s * d)) volume x).symm
  --> e : ∀ (p : ℕ) (s : ℂ), ∫ (x : ℝ), ↑x ^ p * Complex.exp (-↑cc * ↑x ^ 2 + s * ↑x) = ∫ (x_1 : ℝ), ↑(x - x_1) ^ p * Complex.exp (-↑cc * ↑(x - x_1) ^ 2 + s * ↑(x - x_1))
  simp only [stepC, Mo, e]
  --> ⊢ ‖Ker x s - ∑ x_1 ∈ range J, ((-(↑cc * ↑rho)) ^ x_1 / ↑x_1.factorial * ∫ (x_2 : ℝ), ↑(x - x_2) ^ (2 * x_1) * Complex.exp (-↑cc * ↑(x - x_2) ^ 2 + (s + ↑al * ↑x_1) * ↑(x - x_2))) * Complex.exp (-(s + 2 * ↑al * ↑x_1) * ↑x)‖ ≤ rem s.re J * Real.exp (-kap * x)
  simp only [← integral_const_mul, ← integral_mul_const]
  --> ⊢ ‖Ker x s - ∑ x_1 ∈ range J, ∫ (a : ℝ), … * (↑(x - a) ^ (2 * x_1) * Complex.exp (-↑cc * ↑(x - a) ^ 2 + (s + ↑al * ↑x_1) * ↑(x - a))) * …‖ ≤ rem s.re J * Real.exp (-kap * x)
  rw [← integral_finsetSum _ fun j _ => i j, Ker, ← integral_sub (Ker_integrable (yw_le_XX.trans hx) s) (integrable_finsetSum _ fun j _ => i j),
    ← one_mul (rem _ _)]
  --> ⊢ ‖∫ (a : ℝ), ↑(Numerics.ker x a) * Complex.exp (-s * ↑a) - ∑ i ∈ range J, (-(↑cc * ↑rho)) ^ i / ↑i.factorial * (↑(x - a) ^ (2 * i) * Complex.exp (-↑cc * ↑(x - a) ^ 2 + (s + ↑al * ↑i) * ↑(x - a))) * Complex.exp (-(s + 2 * ↑al * ↑i) * ↑x)‖ ≤ 1 * rem s.re J * Real.exp (-kap * x)
  refine rem_le J zero_le_one hs hx fun y => ?_
  --> y : ℝ
  --> ⊢ ‖↑(Numerics.ker x y) * Complex.exp (-s * ↑y) - ∑ i ∈ range J, (-(↑cc * ↑rho)) ^ i / ↑i.factorial * (↑(x - y) ^ (2 * i) * Complex.exp (-↑cc * ↑(x - y) ^ 2 + (s + ↑al * ↑i) * ↑(x - y))) * …‖ ≤ 1 * ((cc * rho * Real.exp (-al * (x + y)) * (x - y) ^ 2) ^ J / ↑J.factorial) * Real.exp (-cc * (x - y) ^ 2 - s.re * y)
  have B := exp_remainder J (t := cc * rho * Real.exp (-al * (x + y)) * (x - y) ^ 2) (by positivity)
  --> B : |Real.exp (-(cc * rho * Real.exp (-al * (x + y)) * (x - y) ^ 2)) - ∑ j ∈ range J, (-(cc * rho * Real.exp (-al * (x + y)) * (x - y) ^ 2)) ^ j / ↑j.factorial| ≤ (cc * rho * Real.exp (-al * (x + y)) * (x - y) ^ 2) ^ J / ↑J.factorial
  rw [one_mul]
  --> ⊢ … ≤ … / ↑J.factorial * …
  refine le_of_eq_of_le (congrArg _ ?_) (norm_mul_le_of_le ((Complex.norm_real _).trans_le B)
    (show ‖Complex.exp (-cc * (x - y) ^ 2 - s * y)‖ ≤ _ by simp [Complex.norm_exp, sq]))
  --> ⊢ … = ↑(Real.exp (-…) - ∑ j ∈ range J, (-(cc * rho * Real.exp (-al * (x + y)) * (x - y) ^ 2)) ^ j / ↑j.factorial) * Complex.exp (-↑cc * (↑x - ↑y) ^ 2 - s * ↑y)
  push_cast; rw [sub_mul, sum_mul]; congr 1
  --> ⊢ … = Complex.exp (-(↑cc * ↑rho * Complex.exp (-↑al * (↑x + ↑y)) * (↑x - ↑y) ^ 2)) * …
  · rw [← kerC_real, kerC, ← Complex.exp_add, ← Complex.exp_add]; congr 1; /-> ⊢ -↑cc * (1 + ↑rho * Complex.exp (-↑al * (↑x + ↑y))) * (↑x - ↑y) ^ 2 + -s * ↑y = -… + (-↑cc * (↑x - ↑y) ^ 2 - s * ↑y) -/ ring
  --> ⊢ ∑ x_1 ∈ range J, (-(↑cc * ↑rho)) ^ x_1 / ↑x_1.factorial * ((↑x - ↑y) ^ (2 * x_1) * Complex.exp (-↑cc * (↑x - ↑y) ^ 2 + (s + ↑al * ↑x_1) * (↑x - ↑y))) * Complex.exp (-(s + 2 * ↑al * ↑x_1) * ↑x) = ∑ i ∈ range J, (-(↑cc * ↑rho * Complex.exp (-↑al * (↑x + ↑y)) * (↑x - ↑y) ^ 2)) ^ i / ↑i.factorial * …
  · refine sum_congr rfl fun j _ => ?_
    --> j : ℕ;  x✝ : j ∈ range J
    --> ⊢ (-(↑cc * ↑rho)) ^ j / ↑j.factorial * ((↑x - ↑y) ^ (2 * j) * Complex.exp (-↑cc * (↑x - ↑y) ^ 2 + (s + ↑al * ↑j) * (↑x - ↑y))) * Complex.exp (-(s + 2 * ↑al * ↑j) * ↑x) = … ^ j / ↑j.factorial * …
    have : Complex.exp (-cc * (x - y) ^ 2 + (s + al * j) * (x - y)) * Complex.exp (-(s + 2 * al * j) * x)
        = Complex.exp (-al * (x + y)) ^ j * Complex.exp (-cc * (x - y) ^ 2 - s * y) := by
      rw [← Complex.exp_nat_mul, ← Complex.exp_add, ← Complex.exp_add]; congr 1; /-> ⊢ -↑cc * (↑x - ↑y) ^ 2 + (s + ↑al * ↑j) * (↑x - ↑y) + -(s + 2 * ↑al * ↑j) * ↑x = ↑j * (-↑al * (↑x + ↑y)) + (-↑cc * (↑x - ↑y) ^ 2 - s * ↑y) -/ ring
    rw [mul_assoc, mul_assoc, this, pow_mul]; simp only [← neg_mul, mul_pow]; /-> ⊢ (-↑cc) ^ j * ↑rho ^ j / ↑j.factorial * (((↑x - ↑y) ^ 2) ^ j * (Complex.exp (-↑al * (↑x + ↑y)) ^ j * …)) = (-↑cc) ^ j * ↑rho ^ j * Complex.exp (-↑al * (↑x + ↑y)) ^ j * ((↑x - ↑y) ^ 2) ^ j / ↑j.factorial * Complex.exp (-↑cc * (↑x - ↑y) ^ 2 - s * ↑y) -/ ring

/-- The infinite matrix applied to an exponential. -/
noncomputable def Mat (x : ℝ) (s : ℂ) : ℂ := ∑' j, ww j * (kerC x (yy j) * Complex.exp (-s * yy j))

lemma Mat_expand {x : ℝ} {s : ℂ} (hs : kap ≤ s.re) (hx : XX ≤ x) {N : ℕ} (hN : 0 < N) :
    ‖Mat x s - ∑ l ∈ range N, morse l * Ker x (s + aa * l)‖
      ≤ (epsRule * quadScale s.re s.im * fade s.re XX + morseRem N * rem (s.re + aa * N) 0) * Real.exp (-kap * x) := by
  have hw := yw_le_XX.trans hx
  --> hw : yw ≤ x
  have a0 := aa_pos; have d0 := dd_pos; have e0 := epsRule_nonneg
  --> a0 : 0 < aa;  d0 : 0 < dd;  e0 : 0 ≤ epsRule
  obtain ⟨a, ha, le⟩ := (adm_wave hw s).rule
  --> a : ℂ;  ha : HasSum (fun j => ↑(ww j) * (kerC x ↑(yy j) * Complex.exp (-s * ↑(yy j)))) a
  --> le : ‖a - ∫ (y : ℝ) in Set.Ioi yw, ↑(mu y) * (kerC x ↑y * Complex.exp (-s * ↑y))‖ + ‖∫ (y : ℝ) in Set.Iic yw, ↑(mu y) * (kerC x ↑y * Complex.exp (-s * ↑y))‖ ≤ quadScale |s.re| s.im * Real.exp (-s.re * x) * epsRule
  have i := (adm_wave hw s).integrable
  --> i : Integrable (fun y => ↑(mu y) * (kerC x ↑y * Complex.exp (-s * ↑y))) volume
  rw [Mat, ha.tsum_eq, add_mul]
  --> ⊢ ‖a - …‖ ≤ … * Real.exp (-kap * x) + morseRem N * rem (s.re + aa * ↑N) 0 * Real.exp (-kap * x)
  simp only [kerC_real, abs_of_pos (tail_facts.1.trans_le hs)] at le i
  --> le : ‖a - ∫ (y : ℝ) in Set.Ioi yw, ↑(mu y) * (↑(Numerics.ker x y) * Complex.exp (-s * ↑y))‖ + ‖∫ (y : ℝ) in Set.Iic yw, ↑(mu y) * (↑(Numerics.ker x y) * Complex.exp (-s * ↑y))‖ ≤ quadScale s.re s.im * Real.exp (-s.re * x) * epsRule
  --> i : Integrable (fun y => ↑(mu y) * (↑(Numerics.ker x y) * Complex.exp (-s * ↑y))) volume
  refine (norm_sub_le_norm_sub_add_norm_sub _ (∫ y : ℝ, mu y * (Numerics.ker x y * Complex.exp (-s * y))) _).trans (add_le_add ?_ ?_)
  --> ⊢ ‖a - ∫ (y : ℝ), ↑(mu y) * (↑(Numerics.ker x y) * Complex.exp (-s * ↑y))‖ ≤ …
  · rw [← integral_add_compl (measurableSet_Ioi (a := yw)) i, Set.compl_Ioi, ← sub_sub]
    --> ⊢ ‖a - ∫ (x_1 : ℝ) in Set.Ioi yw, ↑(mu x_1) * (↑(Numerics.ker x x_1) * Complex.exp (-s * ↑x_1)) ∂volume - ∫ (x_1 : ℝ) in Set.Iic yw, ↑(mu x_1) * (↑(Numerics.ker x x_1) * Complex.exp (-s * ↑x_1)) ∂volume‖ ≤ …
    refine ((norm_sub_le _ _).trans le).trans ?_
    --> ⊢ quadScale s.re s.im * Real.exp (-s.re * x) * epsRule ≤ …
    have : 0 ≤ quadScale s.re s.im := (Real.exp_pos _).le
    grw [fade_le hs hx]; /-> ⊢ quadScale s.re s.im * (fade s.re XX * Real.exp (-kap * x)) * epsRule ≤ … -/ linarith
  --> ⊢ ‖(∫ (y : ℝ), ↑(mu y) * (↑(Numerics.ker x y) * Complex.exp (-s * ↑y))) - …‖ ≤ …
  have j := fun l : ℕ => (Ker_integrable hw (s + aa * l)).const_mul (morse l : ℂ)
  --> j : ∀ (l : ℕ), Integrable (fun x_1 => ↑(morse l) * (↑(Numerics.ker x x_1) * Complex.exp (-(s + ↑aa * ↑l) * ↑x_1))) volume
  simp only [Ker, ← integral_const_mul]
  --> ⊢ ‖… - ∑ l ∈ range N, ∫ (a : ℝ), ↑(morse l) * (↑(Numerics.ker x a) * Complex.exp (-(s + ↑aa * ↑l) * ↑a))‖ ≤ …
  rw [← integral_finsetSum _ fun l _ => j l, ← integral_sub i (integrable_finsetSum _ fun l _ => j l)]
  --> ⊢ ‖∫ (a : ℝ), ↑(mu a) * (↑(Numerics.ker x a) * Complex.exp (-s * ↑a)) - ∑ i ∈ range N, ↑(morse i) * (↑(Numerics.ker x a) * Complex.exp (-(s + ↑aa * ↑i) * ↑a))‖ ≤ …
  refine rem_le 0 (by unfold morseRem; positivity) (le_add_of_le_of_nonneg hs (by positivity)) hx fun y => ?_
  --> y : ℝ
  --> ⊢ ‖↑(mu y) * (↑(Numerics.ker x y) * Complex.exp (-s * ↑y)) - ∑ i ∈ range N, ↑(morse i) * (↑(Numerics.ker x y) * Complex.exp (-(s + ↑aa * ↑i) * ↑y))‖ ≤ morseRem N * ((cc * rho * Real.exp (-al * (x + y)) * (x - y) ^ 2) ^ 0 / ↑(Nat.factorial 0)) * Real.exp (-cc * (x - y) ^ 2 - (s.re + aa * ↑N) * y)
  have B := norm_mul_le_of_le ((Complex.norm_real _).trans_le (morse_remainder hN (Real.exp_pos (-aa * y)).le))
    (norm_mul_le_of_le ((Complex.norm_of_nonneg (ker_pos x y).le).trans_le (ker_le x y)) (norm_wave s y).le)
  --> B : ‖↑(Real.exp (-dd * (Real.exp (-aa * y) - 1) ^ 2) - ∑ l ∈ range N, morse l * Real.exp (-aa * y) ^ l) * (↑(Numerics.ker x y) * Complex.exp (-s * ↑y))‖ ≤ morseRem N * Real.exp (-aa * y) ^ N * (Real.exp (-cc * (x - y) ^ 2) * Real.exp (-s.re * y))
  refine le_of_eq_of_le (congrArg _ ?_) (B.trans_eq ?_)
  --> ⊢ … = ↑(Real.exp (-dd * (Real.exp (-aa * y) - 1) ^ 2) - ∑ l ∈ range N, morse l * Real.exp (-aa * y) ^ l) * (↑(Numerics.ker x y) * Complex.exp (-s * ↑y))
  · rw [mu]; push_cast; rw [sub_mul, sum_mul]; congr 1
    --> ⊢ … = ∑ i ∈ range N, ↑(morse i) * Complex.exp (-↑aa * ↑y) ^ i * …
    refine sum_congr rfl fun l _ => ?_
    --> l : ℕ;  x✝ : l ∈ range N
    --> ⊢ ↑(morse l) * (↑(Numerics.ker x y) * Complex.exp (-(s + ↑aa * ↑l) * ↑y)) = ↑(morse l) * Complex.exp (-↑aa * ↑y) ^ l * …
    rw [show -(s + aa * l) * y = l * (-aa * y) + -s * y by ring, Complex.exp_add, Complex.exp_nat_mul]; /-> ⊢ ↑(morse l) * (↑(Numerics.ker x y) * (Complex.exp (-↑aa * ↑y) ^ l * Complex.exp (-s * ↑y))) = … -/ ring
  --> ⊢ morseRem N * Real.exp (-aa * y) ^ N * (Real.exp (-cc * (x - y) ^ 2) * Real.exp (-s.re * y)) = …
  · simp only [← Real.exp_nat_mul, mul_assoc, ← Real.exp_add, pow_zero, Nat.factorial_zero, Nat.cast_one, div_one, one_mul]; congr 2; /-> ⊢ ↑N * (-aa * y) + (-cc * (x - y) ^ 2 + -s.re * y) = -cc * (x - y) ^ 2 - (s.re + aa * ↑N) * y -/ ring

lemma triangle (f : ℕ → ℕ → ℂ) (N : ℕ) : ∑ n ∈ range N, ∑ l ∈ range (N - n), f n l = ∑ n ∈ range N, ∑ e ∈ range (n + 1), f e (n - e) :=
  (sum_range_diag_flip N f).symm

lemma sum_cut {M : Type} [AddCommMonoid M] (f : ℕ → M) {a b : ℕ} (h : a ≤ b) : ∑ m ∈ range b, (if m < a then f m else 0) = ∑ m ∈ range a, f m := by
  rw [← sum_filter]; congr 1; ext m; simp; /-> m : ℕ  ⊢ m < a → m < b -/ omega

noncomputable def phi (y : ℝ) : ℝ :=
  (∑ k ∈ range nk, ∑ n ∈ range (nlen k), ∑ m ∈ range nm, cx (coef k n m) * Complex.exp (-sC k n m * y)).re

theorem phi_row {x : ℝ} (hx : XX ≤ x) : ∃ s, HasSum (fun j => ww j * (Numerics.ker x (yy j) * phi (yy j))) s ∧
    |s - lamTail * phi x| ≤ epsTail * Real.exp (-kap * x) := by
  have hw := yw_le_XX.trans hx
  --> hw : yw ≤ x
  have hM : ∀ s, HasSum (fun j => ww j * (kerC x (yy j) * Complex.exp (-s * yy j))) (Mat x s) := fun s =>
    (adm_wave hw s).rule.choose_spec.1.summable.hasSum
  refine ⟨_, (Complex.hasSum_re (hasSum_sum (s := range nk) fun k _ => hasSum_sum (s := range (nlen k)) fun n _ => hasSum_sum (s := range nm) fun m _ =>
    (hM (sC k n m)).mul_left (cx (coef k n m)))).congr_fun fun j => ?_, ?_⟩
  --> j : ℕ
  --> ⊢ … = (∑ i ∈ range nk, ∑ i_1 ∈ range (nlen i), ∑ i_2 ∈ range nm, cx (coef i i_1 i_2) * (↑(ww j) * (kerC x ↑(yy j) * Complex.exp (-sC i i_1 i_2 * ↑(yy j))))).re
  · simp only [phi, ← Complex.re_ofReal_mul, mul_sum, kerC_real, mul_left_comm (cx _)]
  --> ⊢ |(∑ i ∈ range nk, ∑ i_1 ∈ range (nlen i), ∑ i_2 ∈ range nm, cx (coef i i_1 i_2) * Mat x (sC i i_1 i_2)).re - lamTail * phi x| ≤ epsTail * Real.exp (-kap * x)
  rw [phi, ← Complex.re_ofReal_mul, ← Complex.sub_re, mul_sum, ← sum_sub_distrib, epsTail, sum_mul]
  --> ⊢ |(∑ x_1 ∈ range nk, (∑ i ∈ range (nlen x_1), ∑ i_1 ∈ range nm, cx (coef x_1 i i_1) * Mat x (sC x_1 i i_1) - ↑lamTail * ∑ n ∈ range (nlen x_1), ∑ m ∈ range nm, cx (coef x_1 n m) * Complex.exp (-sC x_1 n m * ↑x))).re| ≤ ∑ i ∈ range nk, (∑ n ∈ range (nlen i), ∑ m ∈ range nm, termErr i n m) * Real.exp (-kap * x)
  refine (Complex.abs_re_le_norm _).trans (norm_sum_le_of_le _ fun k hk => ?_)
  --> k : ℕ;  hk : k ∈ range nk
  --> ⊢ ‖∑ i ∈ range (nlen k), ∑ i_1 ∈ range nm, cx (coef k i i_1) * Mat x (sC k i i_1) - ↑lamTail * ∑ n ∈ range (nlen k), ∑ m ∈ range nm, cx (coef k n m) * Complex.exp (-sC k n m * ↑x)‖ ≤ (∑ n ∈ range (nlen k), ∑ m ∈ range nm, termErr k n m) * Real.exp (-kap * x)
  have e1 : ∑ n ∈ range (nlen k), ∑ m ∈ range nm, cx (coef k n m) * ∑ l ∈ range (nlen k - n), morse l * Ker x (sC k n m + aa * l)
      = ∑ n ∈ range (nlen k), ∑ m ∈ range nm, cx (src k n m) * Ker x (sC k n m) := by
    rw [sum_comm, sum_comm (s := range (nlen k))]
    --> ⊢ ∑ y ∈ range nm, ∑ x_1 ∈ range (nlen k), cx (coef k x_1 y) * ∑ l ∈ range (nlen k - x_1), ↑(morse l) * Ker x (sC k x_1 y + ↑aa * ↑l) = ∑ y ∈ range nm, ∑ x_1 ∈ range (nlen k), cx (src k x_1 y) * Ker x (sC k x_1 y)
    refine sum_congr rfl fun m _ => ?_
    --> m : ℕ;  x✝ : m ∈ range nm
    --> ⊢ ∑ x_1 ∈ range (nlen k), cx (coef k x_1 m) * ∑ l ∈ range (nlen k - x_1), ↑(morse l) * Ker x (sC k x_1 m + ↑aa * ↑l) = ∑ x_1 ∈ range (nlen k), cx (src k x_1 m) * Ker x (sC k x_1 m)
    simp only [mul_sum, show ∀ n l : ℕ, sC k n m + aa * l = sC k (n + l) m from fun n l => by simp only [sC, rate]; push_cast; /-> n l : ℕ  ⊢ ↑(sre k) + ↑aa * ↑n + 2 * ↑al * ↑m + ↑(sim k) * I + ↑aa * ↑l = ↑(sre k) + ↑aa * (↑n + ↑l) + 2 * ↑al * ↑m + ↑(sim k) * I -/ ring]
    --> ⊢ ∑ x_1 ∈ range (nlen k), ∑ i ∈ range (nlen k - x_1), cx (coef k x_1 m) * (↑(morse i) * Ker x (sC k (x_1 + i) m)) = …
    rw [triangle]
    --> ⊢ ∑ n ∈ range (nlen k), ∑ e ∈ range (n + 1), cx (coef k e m) * (↑(morse (n - e)) * Ker x (sC k (e + (n - e)) m)) = …
    refine sum_congr rfl fun n _ => ?_
    --> n : ℕ;  x✝ : n ∈ range (nlen k)  ⊢ … = cx (src k n m) * Ker x (sC k n m)
    rw [show cx (src k n m) = ∑ e ∈ range (n + 1), morse (n - e) * cx (coef k e m) by apply Complex.ext <;> simp [src], sum_mul]
    --> ⊢ … = ∑ i ∈ range (n + 1), ↑(morse (n - i)) * cx (coef k i m) * Ker x (sC k n m)
    exact sum_congr rfl fun e he => by rw [Nat.add_sub_cancel' (mem_range_succ_iff.1 he)]; /-> e : ℕ;  he : e ∈ range (n + 1)  ⊢ cx (coef k e m) * (↑(morse (n - e)) * Ker x (sC k n m)) = ↑(morse (n - e)) * cx (coef k e m) * Ker x (sC k n m) -/ ring
  have e2 : ∀ n ∈ range (nlen k), ∑ m ∈ range nm, cx (src k n m) * ∑ j ∈ range (mord k n - m), stepC (sC k n m) j * Complex.exp (-(sC k n m + 2 * al * j) * x)
      = ∑ m ∈ range nm, (cx (resid k n m) + lamTail * cx (coef k n m)) * Complex.exp (-sC k n m * x) := fun n hn => by
    --> n : ℕ;  hn : n ∈ range (nlen k)
    --> ⊢ ∑ m ∈ range nm, cx (src k n m) * ∑ j ∈ range (mord k n - m), stepC (sC k n m) j * Complex.exp (-(sC k n m + 2 * ↑al * ↑j) * ↑x) = ∑ m ∈ range nm, (cx (resid k n m) + ↑lamTail * cx (coef k n m)) * Complex.exp (-sC k n m * ↑x)
    have le := ((H.out.2.2.2.2.2.2.2.1 k (mem_range.1 hk)).2 n (mem_range.1 hn)).2
    --> le : mord k n ≤ nm
    have r : ∀ m, cx (resid k n m) + lamTail * cx (coef k n m) = if m < mord k n then ∑ i ∈ range (m + 1), cx (step k n m i) * cx (src k n i) else 0 := fun m => by
      --> m : ℕ
      --> ⊢ cx (resid k n m) + ↑lamTail * cx (coef k n m) = if m < mord k n then ∑ i ∈ range (m + 1), cx (step k n m i) * cx (src k n i) else 0
      split_ifs with h <;> apply Complex.ext <;> norm_num [resid, h, sub_eq_add_neg]
    simp only [r, ite_mul, zero_mul]
    --> ⊢ … = ∑ x_1 ∈ range nm, if x_1 < mord k n then (∑ i ∈ range (x_1 + 1), cx (step k n x_1 i) * cx (src k n i)) * Complex.exp (-sC k n x_1 * ↑x) else 0
    rw [sum_cut _ le, ← sum_subset (range_mono le) fun m _ hm => by rw [Nat.sub_eq_zero_of_le (by simpa using hm)]; /-> m : ℕ;  x✝ : m ∈ range nm;  hm : m ∉ range (mord k n)  ⊢ cx (src k n m) * ∑ j ∈ range 0, stepC (sC k n m) j * Complex.exp (-(sC k n m + 2 * ↑al * ↑j) * ↑x) = 0 -/ simp]
    --> ⊢ ∑ x_1 ∈ range (mord k n), cx (src k n x_1) * ∑ j ∈ range (mord k n - x_1), stepC (sC k n x_1) j * Complex.exp (-(sC k n x_1 + 2 * ↑al * ↑j) * ↑x) = ∑ m ∈ range (mord k n), (∑ i ∈ range (m + 1), cx (step k n m i) * cx (src k n i)) * Complex.exp (-sC k n m * ↑x)
    simp only [mul_sum, sum_mul, show ∀ m j : ℕ, sC k n m + 2 * al * j = sC k n (m + j) from fun m j => by simp only [sC, rate]; push_cast; /-> m j : ℕ  ⊢ ↑(sre k) + ↑aa * ↑n + 2 * ↑al * ↑m + ↑(sim k) * I + 2 * ↑al * ↑j = ↑(sre k) + ↑aa * ↑n + 2 * ↑al * (↑m + ↑j) + ↑(sim k) * I -/ ring]
    --> ⊢ ∑ x_1 ∈ range (mord k n), ∑ i ∈ range (mord k n - x_1), cx (src k n x_1) * (stepC (sC k n x_1) i * Complex.exp (-sC k n (x_1 + i) * ↑x)) = ∑ x_1 ∈ range (mord k n), ∑ i ∈ range (x_1 + 1), cx (step k n x_1 i) * cx (src k n i) * Complex.exp (-sC k n x_1 * ↑x)
    rw [triangle]
    --> ⊢ ∑ n_1 ∈ range (mord k n), ∑ e ∈ range (n_1 + 1), cx (src k n e) * (stepC (sC k n e) (n_1 - e) * Complex.exp (-sC k n (e + (n_1 - e)) * ↑x)) = …
    refine sum_congr rfl fun m hm => sum_congr rfl fun i hi => ?_
    --> m : ℕ;  hm : m ∈ range (mord k n);  i : ℕ;  hi : i ∈ range (m + 1)
    --> ⊢ cx (src k n i) * (stepC (sC k n i) (m - i) * Complex.exp (-sC k n (i + (m - i)) * ↑x)) = cx (step k n m i) * cx (src k n i) * Complex.exp (-sC k n m * ↑x)
    have e := Nat.add_sub_cancel' (mem_range_succ_iff.1 hi)
    --> e : i + (m - i) = m
    rw [← step_eq (by rw [e]; exact mem_range.1 hm), e]; /-> ⊢ cx (src k n i) * (cx (step k n m i) * Complex.exp (-sC k n m * ↑x)) = … -/ ring
  have B := norm_sum_le_of_le (range (nlen k)) fun n hn => norm_sum_le_of_le (range nm) fun m _ => norm_add_le_of_le (norm_add_le_of_le
    (norm_mul_le_of_le (cx_le (coef k n m)) (Mat_expand (s := sC k n m) (by simpa using rate_ge hk n m) hx (Nat.sub_pos_of_lt (mem_range.1 hn))))
    (norm_mul_le_of_le (cx_le (src k n m)) (Ker_expand (s := sC k n m) (by simpa using rate_ge hk n m) hx (mord k n - m))))
    (norm_mul_le_of_le (cx_le (resid k n m)) ((norm_wave (sC k n m) x).trans_le (fade_le (by simpa using rate_ge hk n m) hx)))
  refine le_of_eq_of_le (congrArg _ ?_) (B.trans_eq ?_)
  --> ⊢ … = ∑ b ∈ range (nlen k), ∑ b_1 ∈ range nm, (cx (coef k b b_1) * (Mat x (sC k b b_1) - ∑ l ∈ range (nlen k - b), ↑(morse l) * Ker x (sC k b b_1 + ↑aa * ↑l)) + cx (src k b b_1) * (Ker x (sC k b b_1) - ∑ j ∈ range (mord k b - b_1), stepC (sC k b b_1) j * Complex.exp (-(sC k b b_1 + 2 * ↑al * ↑j) * ↑x)) + cx (resid k b b_1) * Complex.exp (-sC k b b_1 * ↑x))
  · simp only [mul_sub, sum_add_distrib, sum_sub_distrib]
    rw [e1, sum_congr rfl e2]
    simp only [add_mul, sum_add_distrib, mul_assoc (lamTail : ℂ), ← mul_sum]; ring
  · simp only [sum_mul]
    refine sum_congr rfl fun n hn => sum_congr rfl fun m _ => ?_
    --> n : ℕ;  hn : n ∈ range (nlen k);  m : ℕ;  x✝ : m ∈ range nm
    --> ⊢ (|coef k n m 0| + |coef k n m 1|) * ((epsRule * quadScale (sC k n m).re (sC k n m).im * fade (sC k n m).re XX + morseRem (nlen k - n) * rem ((sC k n m).re + aa * ↑(nlen k - n)) 0) * Real.exp (-kap * x)) + (|src k n m 0| + |src k n m 1|) * (rem (sC k n m).re (mord k n - m) * Real.exp (-kap * x)) + (|resid k n m 0| + |resid k n m 1|) * (fade (sC k n m).re XX * Real.exp (-kap * x)) = termErr k n m * Real.exp (-kap * x)
    simp only [sC_re, sC_im, termErr, coefSize]
    rw [show rate k n m + aa * (nlen k - n : ℕ) = rate k (nlen k) m by rw [Nat.cast_sub (mem_range.1 hn).le, rate, rate]; ring]; ring

lemma term_le {k : ℕ} (hk : k ∈ range nk) (n m : ℕ) {X y : ℝ} (h : X ≤ y) :
    |(cx (coef k n m) * Complex.exp (-sC k n m * y)).re| ≤ coefSize k n m * fade (rate k n m) X * Real.exp (-kap * y) := by
  rw [mul_assoc]
  --> ⊢ … ≤ coefSize k n m * (fade (rate k n m) X * Real.exp (-kap * y))
  exact (Complex.abs_re_le_norm _).trans (norm_mul_le_of_le (cx_le _) ((norm_wave _ _).trans_le (by rw [sC_re]; /-> ⊢ Real.exp (-rate k n m * y) ≤ fade (rate k n m) X * Real.exp (-kap * y) -/ exact fade_le (rate_ge hk n m) h)))

lemma phi_le {y : ℝ} (h : yw ≤ y) : |phi y| ≤ tailHigh * Real.exp (-kap * y) := by
  simp only [phi, tailHigh, tailSize, Complex.re_sum, sum_mul, ← Real.norm_eq_abs]
  --> ⊢ ‖∑ x ∈ range nk, ∑ x_1 ∈ range (nlen x), ∑ i ∈ range nm, (cx (coef x x_1 i) * Complex.exp (-sC x x_1 i * ↑y)).re‖ ≤ ∑ x ∈ range nk, ∑ x_1 ∈ range (nlen x), ∑ i ∈ range nm, coefSize x x_1 i * fade (rate x x_1 i) yw * Real.exp (-kap * y)
  exact norm_sum_le_of_le _ fun k hk => norm_sum_le_of_le _ fun n _ => norm_sum_le_of_le _ fun m _ => term_le hk n m h

lemma phi_ge {y : ℝ} (h : XX ≤ y) : tailLow * Real.exp (-kap * y) ≤ phi y := by
  obtain ⟨-, s0, k0, n0, m0, -⟩ := tail_facts
  --> s0 : sim 0 = 0;  k0 : 0 < nk;  n0 : 0 < nlen 0;  m0 : 0 < nm
  set t := fun k n m => (cx (coef k n m) * Complex.exp (-sC k n m * y)).re + coefSize k n m * fade (rate k n m) XX * Real.exp (-kap * y) with ht
  have p : ∀ k ∈ range nk, ∀ n m, 0 ≤ t k n m := fun k hk n m => neg_le_iff_add_nonneg.1 (abs_le.1 (term_le hk n m h)).1
  have k0 := mem_range.2 k0
  --> k0 : 0 ∈ range nk
  have := ((single_le_sum (fun m _ => p 0 k0 0 m) (mem_range.2 m0)).trans
    (single_le_sum (f := fun n => ∑ m ∈ range nm, t 0 n m) (fun n _ => sum_nonneg fun m _ => p 0 k0 n m) (mem_range.2 n0))).trans
    (single_le_sum (f := fun k => ∑ n ∈ range (nlen k), ∑ m ∈ range nm, t k n m) (fun k hk => sum_nonneg fun n _ => sum_nonneg fun m _ => p k hk n m) k0)
  --> this : t 0 0 0 ≤ ∑ x ∈ range nk, ∑ n ∈ range (nlen x), ∑ m ∈ range nm, t x n m
  rw [show t 0 0 0 = (coef 0 0 0 0 + coefSize 0 0 0) * Real.exp (-kap * y) by simp [ht, Complex.exp_re, Complex.exp_im, s0, rate, fade, kap, add_mul]] at this
  --> this : (coef 0 0 0 0 + coefSize 0 0 0) * Real.exp (-kap * y) ≤ …
  simp only [ht, sum_add_distrib, ← sum_mul, ← Complex.re_sum] at this
  --> this : … ≤ (∑ i ∈ range nk, ∑ i_1 ∈ range (nlen i), ∑ i_2 ∈ range nm, cx (coef i i_1 i_2) * Complex.exp (-sC i i_1 i_2 * ↑y)).re + (∑ i ∈ range nk, ∑ i_1 ∈ range (nlen i), ∑ i_2 ∈ range nm, coefSize i i_1 i_2 * fade (rate i i_1 i_2) XX) * Real.exp (-kap * y)
  rw [tailLow, sub_mul]; /-> ⊢ (coef 0 0 0 0 + coefSize 0 0 0) * Real.exp (-kap * y) - tailSize XX * Real.exp (-kap * y) ≤ phi y -/ exact sub_le_iff_le_add.2 this

lemma tailAt_eq (x : ℝ) (i : ℕ) : tailAt x i = phi x := by
  obtain ⟨hlen, hmer, -⟩ := H.out.2.2.2.2.2.2.2
  --> hlen : ∀ k < nk, kap ≤ sre k ∧ ∀ n < nlen k, mlen k n ≤ nm ∧ mord k n ≤ nm
  --> hmer : ratio = 0 ∨ ∀ k < nk, ∀ n < nlen k, mlen k n = 0 ∨ ratio * n + mlen k n ≤ mergedLen k
  have hr : ratio = 0 ∨ aa = 2 * al * ratio := by norm_num [ratio, aa, al]
  simp only [tailAt, phi, cut_eq, Complex.re_sum]
  refine sum_congr rfl fun k hk => ?_
  --> k : ℕ;  hk : k ∈ range nk  ⊢ (long)
  have hk := mem_range.1 hk
  --> hk : k < nk  ⊢ (long)
  have key : ∀ z, (if ratio = 0 then ∑ n ∈ range (nlen k), ∑ m ∈ range (mlen k n), coef k n m z * (Real.exp (-(aa * n) * x) * Real.exp (-(2 * al * m) * x))
      else ∑ m ∈ range (mergedLen k), merged k m z * (Real.exp (-(aa * (0 : ℕ)) * x) * Real.exp (-(2 * al * m) * x)))
      = ∑ n ∈ range (nlen k), ∑ m ∈ range nm, coef k n m z * (Real.exp (-(aa * n) * x) * Real.exp (-(2 * al * m) * x)) := fun z => by
    --> z : ℕ
    --> ⊢ (if ratio = 0 then ∑ n ∈ range (nlen k), ∑ m ∈ range (mlen k n), coef k n m z * (Real.exp (-(aa * ↑n) * x) * Real.exp (-(2 * al * ↑m) * x)) else ∑ m ∈ range (mergedLen k), merged k m z * (Real.exp (-(aa * ↑0) * x) * Real.exp (-(2 * al * ↑m) * x))) = ∑ n ∈ range (nlen k), ∑ m ∈ range nm, coef k n m z * (Real.exp (-(aa * ↑n) * x) * Real.exp (-(2 * al * ↑m) * x))
    refine Eq.trans (b := ∑ n ∈ range (nlen k), ∑ m ∈ range (mlen k n), coef k n m z * (Real.exp (-(aa * n) * x) * Real.exp (-(2 * al * m) * x))) ?_
      (sum_congr rfl fun n hn => sum_subset (range_mono ((hlen k hk).2 n (mem_range.1 hn)).1) fun m _ hm => by rw [coef, if_neg (mem_range.not.1 hm), zero_mul])
    --> ⊢ … = ∑ n ∈ range (nlen k), ∑ m ∈ range (mlen k n), …
    split_ifs with r0
    --> r0 : ratio = 0
    --> ⊢ ∑ n ∈ range (nlen k), ∑ m ∈ range (mlen k n), coef k n m z * (Real.exp (-(aa * ↑n) * x) * Real.exp (-(2 * al * ↑m) * x)) = ∑ n ∈ range (nlen k), ∑ m ∈ range (mlen k n), coef k n m z * (Real.exp (-(aa * ↑n) * x) * Real.exp (-(2 * al * ↑m) * x))
    · rfl
    --> r0 : ¬ratio = 0
    --> ⊢ ∑ m ∈ range (mergedLen k), merged k m z * (Real.exp (-(aa * ↑0) * x) * Real.exp (-(2 * al * ↑m) * x)) = ∑ n ∈ range (nlen k), ∑ m ∈ range (mlen k n), coef k n m z * (Real.exp (-(aa * ↑n) * x) * Real.exp (-(2 * al * ↑m) * x))
    simp only [merged, sum_mul, ite_mul, zero_mul]
    --> ⊢ (∑ m ∈ range (mergedLen k), ∑ x_1 ∈ range (nlen k), if ratio * x_1 ≤ m ∧ m < ratio * x_1 + mlen k x_1 then coef k x_1 (m - ratio * x_1) z * … else 0) = …
    rw [sum_comm]
    --> ⊢ (∑ y ∈ range (nlen k), ∑ x_1 ∈ range (mergedLen k), if ratio * y ≤ x_1 ∧ x_1 < ratio * y + mlen k y then coef k y (x_1 - ratio * y) z * (Real.exp (-(aa * ↑0) * x) * Real.exp (-(2 * al * ↑x_1) * x)) else 0) = …
    refine sum_congr rfl fun n hn => ?_
    --> n : ℕ;  hn : n ∈ range (nlen k)
    --> ⊢ (∑ x_1 ∈ range (mergedLen k), if ratio * n ≤ x_1 ∧ x_1 < ratio * n + mlen k n then coef k n (x_1 - ratio * n) z * … else 0) = …
    have := hmer.resolve_left r0 k hk n (mem_range.1 hn)
    --> this : mlen k n = 0 ∨ ratio * n + mlen k n ≤ mergedLen k
    rw [← sum_filter, show (range (mergedLen k)).filter (fun m => ratio * n ≤ m ∧ m < ratio * n + mlen k n) = Ico (ratio * n) (ratio * n + mlen k n) by
      ext m; simp only [mem_filter, mem_range, mem_Ico]; omega, sum_Ico_eq_sum_range]
    --> ⊢ ∑ k_1 ∈ range (ratio * n + mlen k n - ratio * n), coef k n (ratio * n + k_1 - ratio * n) z * (Real.exp (-(aa * ↑0) * x) * Real.exp (-(2 * al * ↑(ratio * n + k_1)) * x)) = …
    simp only [Nat.add_sub_cancel_left, ← Real.exp_add]
    --> ⊢ ∑ x_1 ∈ range (mlen k n), coef k n x_1 z * Real.exp (-(aa * ↑0) * x + -(2 * al * ↑(ratio * n + x_1)) * x) = ∑ x_1 ∈ range (mlen k n), coef k n x_1 z * Real.exp (-(aa * ↑n) * x + -(2 * al * ↑x_1) * x)
    exact sum_congr rfl fun m _ => by congr 2; rw [hr.resolve_left r0]; push_cast; /-> m : ℕ;  x✝ : m ∈ range (mlen k n)  ⊢ -(2 * al * ↑ratio * 0) * x + -(2 * al * (↑ratio * ↑n + ↑m)) * x = -(2 * al * ↑ratio * ↑n) * x + -(2 * al * ↑m) * x -/ ring
  rw [key, key]
  --> ⊢ Real.exp (-sre k * x) * ((∑ n ∈ range (nlen k), ∑ m ∈ range nm, coef k n m 0 * (Real.exp (-(aa * ↑n) * x) * Real.exp (-(2 * al * ↑m) * x))) * Real.cos (sim k * x) + (∑ n ∈ range (nlen k), ∑ m ∈ range nm, coef k n m 1 * (Real.exp (-(aa * ↑n) * x) * Real.exp (-(2 * al * ↑m) * x))) * Real.sin (sim k * x)) = ∑ x_1 ∈ range (nlen k), ∑ i ∈ range nm, (cx (coef k x_1 i) * Complex.exp (-sC k x_1 i * ↑x)).re
  simp only [sum_mul, ← sum_add_distrib, mul_sum]
  --> ⊢ ∑ x_1 ∈ range (nlen k), ∑ i ∈ range nm, Real.exp (-sre k * x) * (coef k x_1 i 0 * (Real.exp (-(aa * ↑x_1) * x) * Real.exp (-(2 * al * ↑i) * x)) * Real.cos (sim k * x) + coef k x_1 i 1 * (Real.exp (-(aa * ↑x_1) * x) * Real.exp (-(2 * al * ↑i) * x)) * Real.sin (sim k * x)) = …
  refine sum_congr rfl fun n _ => sum_congr rfl fun m _ => ?_
  --> n : ℕ;  x✝¹ : n ∈ range (nlen k);  m : ℕ;  x✝ : m ∈ range nm
  --> ⊢ Real.exp (-sre k * x) * (coef k n m 0 * (Real.exp (-(aa * ↑n) * x) * Real.exp (-(2 * al * ↑m) * x)) * Real.cos (sim k * x) + coef k n m 1 * (Real.exp (-(aa * ↑n) * x) * Real.exp (-(2 * al * ↑m) * x)) * Real.sin (sim k * x)) = (cx (coef k n m) * Complex.exp (-sC k n m * ↑x)).re
  simp [Complex.exp_re, Complex.exp_im, rate, add_mul, Real.exp_add]; ring

end PBD

/-! ## 6. The near nodes, and the two bounds -/

namespace PBD
open MeasureTheory Filter Topology Finset Numerics

section
variable [H : Fact Facts]

lemma fastExp_eq (t : ℝ) (i j e : ℕ) : fastExp t i j e = Real.exp t := by
  have f : ∀ s k, 0 < fac s k := fun s k => add_pos_of_nonneg_of_pos (abs_nonneg _) (one_div_pos.2 (pow_pos two_pos _))
  have o : ∀ k, 0 < octave k := fun k => div_pos (pow_pos two_pos _) (pow_pos two_pos _)
  have ef : ∀ s k, fac s k = Real.exp (logFac s k) := fun s k => by rw [logFac, cut_eq, Real.exp_log (f s k)]
  have eo : ∀ k, octave k = Real.exp (logOctave k) := fun k => by rw [logOctave, cut_eq, Real.exp_log (o k)]
  unfold fastExp; split_ifs
  swap; /-> h✝ : ¬e < fastCut  ⊢ Real.exp t = Real.exp t -/ · rfl
  --> h✝ : e < fastCut  ⊢ tableExp t i j e = Real.exp t
  unfold tableExp; extract_lets
  --> ⊢ reduced t e (min 19999 (col0✝ % 16777216)) (col1✝ % 16777216) (col2✝ % 16777216) (col3✝ % 16777216) (col4✝ % 16777216) (col5✝ % 16777216) (col6✝ % 16777216) (col7✝ % 16777216) = Real.exp t
  simp only [reduced, cut_eq, ef, eo, ← Real.exp_add]
  congr 1; ring

lemma beyond_le {b C x : ℝ} (hb : kap + 1 / AA ≤ cc * b) (C0 : 0 ≤ C) (f : ℕ → ℝ)
    (h : ∀ j, f j = 0 ∨ b ≤ |yy j - x| ∧ |f j| ≤ C * Real.exp (-kap * yy j)) :
    ∃ s, HasSum (fun j => ww j * (Numerics.ker x (yy j) * f j)) s ∧ |s| ≤ C * beyond b * Real.exp (-kap * x) := by
  refine (sum_le_env (C := C * (Real.exp (-(cc * b - kap - 1 / AA) * b) * Real.exp (-kap * x))) (x := x) (by positivity) fun j => ?_).imp
    fun s hs => ⟨hs.1, hs.2.trans_eq (by unfold beyond; /-> s : ℝ;  hs : HasSum (fun j => ww j * (Numerics.ker x (yy j) * f j)) s ∧ ‖s‖ ≤ C * (Real.exp (-(cc * b - kap - 1 / AA) * b) * Real.exp (-kap * x)) * sumAll  ⊢ C * (Real.exp (-(cc * b - kap - 1 / AA) * b) * Real.exp (-kap * x)) * sumAll = C * (sumAll * Real.exp (-(cc * b - kap - 1 / AA) * b)) * Real.exp (-kap * x) -/ ring)⟩
  --> j : ℕ
  --> ⊢ ‖…‖ ≤ C * (Real.exp (-(cc * b - kap - 1 / AA) * b) * Real.exp (-kap * x)) * (ww j * env x (yy j))
  have w0 := ww_pos j; have := env_pos x (yy j)
  --> w0 : 0 < ww j;  this : 0 < env x (yy j)
  rcases h j with z | ⟨d, le⟩
  --> z : f j = 0
  · simp only [z, mul_zero, norm_zero]; /-> ⊢ 0 ≤ C * (Real.exp (-(cc * b - kap - 1 / AA) * b) * Real.exp (-kap * x)) * (ww j * env x (yy j)) -/ positivity
  --> d : b ≤ |yy j - x|;  le : |f j| ≤ C * Real.exp (-kap * yy j)
  refine (norm_mul_le_of_le (Real.norm_of_nonneg w0.le).le (norm_mul_le_of_le ((Real.norm_of_nonneg (ker_pos _ _).le).trans_le (ker_le _ _)) le)).trans ?_
  --> ⊢ ww j * (Real.exp (-cc * (x - yy j) ^ 2) * (C * Real.exp (-kap * yy j))) ≤ …
  rw [mul_left_comm _ (ww j), mul_left_comm (Real.exp _) C, mul_assoc C, env]; simp only [← Real.exp_add]
  --> ⊢ ww j * (C * Real.exp (-cc * (x - yy j) ^ 2 + -kap * yy j)) ≤ ww j * (C * Real.exp (-(cc * b - kap - 1 / AA) * b + -kap * x + -(|yy j - x| / AA)))
  gcongr _ * (_ * Real.exp ?_)
  --> ⊢ -cc * (x - yy j) ^ 2 + -kap * yy j ≤ -(cc * b - kap - 1 / AA) * b + -kap * x + -(|yy j - x| / AA)
  have k0 := tail_facts.1
  --> k0 : 0 < kap
  have a := mul_nonneg (sub_nonneg.2 d) (add_nonneg (mul_nonneg cc_pos.le (abs_nonneg (yy j - x))) (sub_nonneg.2 hb))
  --> a : 0 ≤ (|yy j - x| - b) * (cc * |yy j - x| + (cc * b - (kap + 1 / AA)))
  linear_combination a + mul_le_mul_of_nonneg_left (neg_le_abs (yy j - x)) k0.le + cc * sq_abs (yy j - x)

lemma far_facts : 0 < tailLow ∧ tailHigh ≤ cHigh ∧ ntail ≤ nr ∧ ∀ i < ntail, yy i + farBand ≤ XX := H.out.2.2.2.2.2.2.2.2.2.1
lemma near_facts {i : ℕ} (h : i < nr) : (cLow * Real.exp (-kap * yy i) ≤ vv i ∧ cLow * Real.exp (-kap * yy i) ≤ pp i) ∧
    vv i ≤ cHigh * Real.exp (-kap * yy i) ∧ pp i ≤ cHigh * Real.exp (-kap * yy i) := by
  simpa only [rough_eq, le_min_iff, max_le_iff] using H.out.2.2.2.2.2.2.2.2.2.2.1 i h
lemma cLow_pos : 0 < cLow := Real.exp_pos _
lemma cHigh_pos : 0 < cHigh := Real.exp_pos _
lemma far_ge {i : ℕ} (h : nr ≤ i) : XX ≤ yy i := tail_facts.2.2.2.2.2.2.2.2.trans (yy_mono h)
lemma pp_far {i : ℕ} (h : nr ≤ i) : pp i = phi (yy i) := by rw [pp, if_neg (far_facts.2.2.1.trans h).not_gt, tailAt_eq]
lemma vv_pos (i : ℕ) (h : i < nr) : 0 < vv i := (mul_pos cLow_pos (Real.exp_pos _)).trans_le (near_facts h).1.1

lemma pp_pos (i : ℕ) : 0 < pp i := by
  rcases lt_or_ge i nr with h | h
  --> h : i < nr
  · exact (mul_pos cLow_pos (Real.exp_pos _)).trans_le (near_facts h).1.2
  --> h : nr ≤ i
  · exact pp_far h ▸ (mul_pos far_facts.1 (Real.exp_pos _)).trans_le (phi_ge (far_ge h))

lemma pp_le (i : ℕ) : pp i ≤ cHigh * Real.exp (-kap * yy i) := by
  rcases lt_or_ge i nr with h | h
  --> h : i < nr
  · exact (near_facts h).2.2
  --> h : nr ≤ i
  · rw [pp_far h]; /-> ⊢ phi (yy i) ≤ cHigh * Real.exp (-kap * yy i) -/ exact (le_abs_self _).trans ((phi_le (yy_ge i)).trans (by gcongr; /-> ⊢ tailHigh ≤ cHigh -/ exact far_facts.2.1))

/-- The entries outside the band of a near row add up to very little. -/
lemma off_band {i : ℕ} (hi' : i < nr) (f : ℕ → ℝ) (P : ℕ → Prop) [DecidablePred P]
    (h : ∀ j, P j → (j < lo i ∨ hi i ≤ j) ∧ 0 < f j ∧ f j ≤ cHigh * Real.exp (-kap * yy j)) :
    ∃ s, HasSum (fun j => if P j then ww j * (Numerics.ker (yy i) (yy j) * f j) else 0) s ∧ s ≤ epsBand * vv i ∧ s ≤ epsBand * pp i := by
  obtain ⟨⟨hb, -⟩, hl, -⟩ := H.out.2.2.2.2.2.2.2.2.2.2.2
  --> hb : kap + 1 / AA ≤ cc * band
  --> hl : ∀ i < nr, lo i ≤ i ∧ i < hi i ∧ (lo i = 0 ∨ yy (lo i - 1) + band ≤ yy i) ∧ yy i + band ≤ yy (hi i)
  obtain ⟨-, -, l, u⟩ := hl i hi'
  --> l : lo i = 0 ∨ yy (lo i - 1) + band ≤ yy i;  u : yy i + band ≤ yy (hi i)
  have c0 := cLow_pos; have c1 := cHigh_pos; have := sumAll_nonneg
  --> c0 : 0 < cLow;  c1 : 0 < cHigh;  this : 0 ≤ sumAll
  obtain ⟨s, hs, le⟩ := beyond_le (x := yy i) hb c1.le (fun j => if P j then f j else 0) fun j => by
    --> j : ℕ
    --> ⊢ (if P j then f j else 0) = 0 ∨ band ≤ |yy j - yy i| ∧ |if P j then f j else 0| ≤ cHigh * Real.exp (-kap * yy j)
    by_cases p : P j
    swap; /-> p : ¬P j -/ · exact .inl (if_neg p)
    --> p : P j
    obtain ⟨a, b, c⟩ := h j p
    --> a : j < lo i ∨ hi i ≤ j;  b : 0 < f j;  c : f j ≤ cHigh * Real.exp (-kap * yy j)
    refine .inr ⟨le_abs'.2 (a.imp (fun a => ?_) fun a => by linarith [yy_mono a]), by rwa [if_pos p, abs_of_pos b]⟩
    --> a : j < lo i  ⊢ yy j - yy i ≤ -band
    linarith [l.resolve_left (by omega), yy_mono (Nat.le_sub_one_of_lt a)]
  --> s : ℝ;  hs : HasSum (fun j => ww j * (Numerics.ker (yy i) (yy j) * if P j then f j else 0)) s
  --> le : |s| ≤ cHigh * beyond band * Real.exp (-kap * yy i)
  have e0 : 0 ≤ epsBand := by unfold epsBand beyond; /-> ⊢ 0 ≤ cHigh * (sumAll * Real.exp (-(cc * band - kap - 1 / AA) * band)) / cLow -/ positivity
  have : s ≤ epsBand * (cLow * Real.exp (-kap * yy i)) := (le_abs_self s).trans (le.trans_eq (by unfold epsBand; /-> ⊢ cHigh * beyond band * Real.exp (-kap * yy i) = cHigh * beyond band / cLow * (cLow * Real.exp (-kap * yy i)) -/ field_simp))
  exact ⟨s, by simpa using hs, this.trans (by gcongr; exact (near_facts hi').1.1), this.trans (by gcongr; /-> ⊢ cLow * Real.exp (-kap * yy i) ≤ pp i -/ exact (near_facts hi').1.2)⟩

noncomputable def qq (j : ℕ) : ℝ := ww j * if j < nr then vv j else pp j
noncomputable def EE (i j : ℕ) : ℝ := qq i * Numerics.ker (yy i) (yy j) * qq j
lemma qq_pos (j : ℕ) : 0 < qq j := mul_pos (ww_pos j) (by split_ifs with h; /-> h : j < nr  ⊢ 0 < vv j -/ exacts [vv_pos j h, pp_pos j])
lemma qq_near {j : ℕ} (h : j < nr) : qq j = ww j * vv j := by rw [qq, if_pos h]
lemma EE_pos (i j : ℕ) : 0 < EE i j := mul_pos (mul_pos (qq_pos i) (ker_pos _ _)) (qq_pos j)
lemma EE_symm (i j : ℕ) : EE i j = EE j i := by rw [EE, EE, ker_symm]; /-> ⊢ qq i * Numerics.ker (yy j) (yy i) * qq j = qq j * Numerics.ker (yy j) (yy i) * qq i -/ ring

lemma entry_eq (i j k : ℕ) : entry i j k = EE i j := by
  have e : ∀ j, qq j = Real.exp (logq j) := fun j => (Real.exp_log (qq_pos j)).symm
  simp only [entry, fastExp_eq, cut_eq]
  --> ⊢ Real.exp (feat i 4 + feat j 9 + (feat i 0 + feat j 5) * (feat i 1 + feat j 6) - (feat i 2 + feat j 7) * (feat i 3 + feat j 8)) = EE i j
  rw [EE, e, e, Numerics.ker, ← Real.exp_add, ← Real.exp_add, mul_add (-al), Real.exp_add (-al * _), ← su, ← su]
  --> ⊢ … = Real.exp (logq i + -cc * (1 + rho * (su i * su j)) * (yy i - yy j) ^ 2 + logq j)
  congr 1; simp [feat]; ring

lemma far_columns (i : ℕ) : ∃ g, HasSum (fun j => ww (nr + j) * (Numerics.ker (yy i) (yy (nr + j)) * pp (nr + j))) g ∧
    (i < nr → outside i ≤ g ∧ g ≤ outside i + epsBand * pp i) ∧
    (nr ≤ i → |∑ j ∈ range nr, ww j * (Numerics.ker (yy i) (yy j) * pp j) + g - lamTail * pp i| ≤ epsFar * pp i) := by
  have drop : ∀ {a : ℕ → ℝ} {s}, HasSum a s → HasSum (fun j => a (nr + j)) (s - ∑ j ∈ range nr, a j) := fun h => by
    --> a✝ : ℕ → ℝ;  s✝ : ℝ;  h : HasSum a✝ s✝  ⊢ HasSum (fun j => a✝ (nr + j)) (s✝ - ∑ j ∈ range nr, a✝ j)
    simpa only [add_comm] using (hasSum_nat_add_iff' nr).2 h
  rcases lt_or_ge i nr with h | h
  --> h : i < nr
  · obtain ⟨s, hs, -, le⟩ := off_band h pp (fun j => nr ≤ j ∧ hi i ≤ j) fun j hj => ⟨.inr hj.2, pp_pos j, pp_le j⟩
    --> s : ℝ
    --> hs : HasSum (fun j => if nr ≤ j ∧ hi i ≤ j then ww j * (Numerics.ker (yy i) (yy j) * pp j) else 0) s
    --> le : s ≤ epsBand * pp i
    have s0 : 0 ≤ s := hs.nonneg fun j => by
      --> j : ℕ  ⊢ 0 ≤ if nr ≤ j ∧ hi i ≤ j then ww j * (Numerics.ker (yy i) (yy j) * pp j) else 0
      split_ifs; /-> h✝ : nr ≤ j ∧ hi i ≤ j  ⊢ 0 ≤ ww j * (Numerics.ker (yy i) (yy j) * pp j) -/ exacts [(mul_pos (ww_pos _) (mul_pos (ker_pos _ _) (pp_pos _))).le, le_rfl]
    have hs := drop hs
    --> hs : HasSum (fun j => if nr ≤ nr + j ∧ hi i ≤ nr + j then ww (nr + j) * (Numerics.ker (yy i) (yy (nr + j)) * pp (nr + j)) else 0) (s - ∑ j ∈ range nr, …)
    rw [sum_eq_zero fun j hj => if_neg fun h => (mem_range.1 hj).not_ge h.1, sub_zero] at hs
    --> hs : HasSum … s
    have o : HasSum (fun j => if j < hi i - nr then ww (nr + j) * (Numerics.ker (yy i) (yy (nr + j)) * pp (nr + j)) else 0) _ :=
      hasSum_sum_of_ne_finset_zero (s := range (hi i - nr)) fun j hj => if_neg (mem_range.not.1 hj)
    --> o : HasSum (fun j => if j < hi i - nr then ww (nr + j) * (Numerics.ker (yy i) (yy (nr + j)) * pp (nr + j)) else 0) (∑ b ∈ range (hi i - nr), if b < hi i - nr then ww (nr + b) * (Numerics.ker (yy i) (yy (nr + b)) * pp (nr + b)) else 0)
    have e : outside i = ∑ j ∈ range (hi i - nr), ww (nr + j) * (Numerics.ker (yy i) (yy (nr + j)) * pp (nr + j)) := by
      rw [outside, ← qq_near h, div_eq_iff (qq_pos i).ne', sum_mul]
      --> ⊢ ∑ j ∈ range (hi i - nr), entry i (nr + j) (fullCut i) = ∑ i_1 ∈ range (hi i - nr), ww (nr + i_1) * (Numerics.ker (yy i) (yy (nr + i_1)) * pp (nr + i_1)) * qq i
      exact sum_congr rfl fun j _ => by rw [entry_eq, EE, qq.eq_1 (nr + j), if_neg (by omega)]; /-> j : ℕ;  x✝ : j ∈ range (hi i - nr)  ⊢ qq i * Numerics.ker (yy i) (yy (nr + j)) * (ww (nr + j) * pp (nr + j)) = ww (nr + j) * (Numerics.ker (yy i) (yy (nr + j)) * pp (nr + j)) * qq i -/ ring
    rw [sum_cut _ le_rfl, ← e] at o
    --> o : HasSum … (outside i)
    exact ⟨_, (o.add hs).congr_fun fun j => by split_ifs <;> first | omega | simp, fun _ => ⟨by linarith, by linarith⟩, by omega⟩
  --> h : nr ≤ i
  obtain ⟨l0, -, -, hn⟩ := far_facts
  --> l0 : 0 < tailLow;  hn : ∀ i < ntail, yy i + farBand ≤ XX
  have h0 : 0 ≤ tailHigh := nonneg_of_mul_nonneg_left ((abs_nonneg _).trans (phi_le le_rfl)) (Real.exp_pos _)
  obtain ⟨s, hs, le⟩ := phi_row (far_ge h)
  --> s : ℝ;  hs : HasSum (fun j => ww j * (Numerics.ker (yy i) (yy j) * phi (yy j))) s
  --> le : |s - lamTail * phi (yy i)| ≤ epsTail * Real.exp (-kap * yy i)
  obtain ⟨t, ht, le2⟩ := beyond_le (x := yy i) (C := 1 + tailHigh) H.out.2.2.2.2.2.2.2.2.2.2.2.1.2 (by linarith) (fun j => pp j - phi (yy j)) fun j => by
    --> j : ℕ
    --> ⊢ pp j - phi (yy j) = 0 ∨ farBand ≤ |yy j - yy i| ∧ |pp j - phi (yy j)| ≤ (1 + tailHigh) * Real.exp (-kap * yy j)
    simp only [pp, tailAt_eq]; split_ifs with hj
    swap; /-> hj : ¬j < ntail  ⊢ phi (yy j) - phi (yy j) = 0 ∨ farBand ≤ |yy j - yy i| ∧ |phi (yy j) - phi (yy j)| ≤ … -/ · simp
    --> hj : j < ntail
    --> ⊢ Real.exp (-kap * yy j) - phi (yy j) = 0 ∨ farBand ≤ |yy j - yy i| ∧ |Real.exp (-kap * yy j) - phi (yy j)| ≤ …
    refine .inr ⟨le_abs'.2 (.inl (by linarith [hn j hj, far_ge h])), (abs_sub _ _).trans ?_⟩
    --> ⊢ |Real.exp (-kap * yy j)| + |phi (yy j)| ≤ (1 + tailHigh) * Real.exp (-kap * yy j)
    rw [Real.abs_exp]; /-> ⊢ Real.exp (-kap * yy j) + |phi (yy j)| ≤ (1 + tailHigh) * Real.exp (-kap * yy j) -/ linarith [phi_le (yy_ge j)]
  --> t : ℝ;  ht : HasSum (fun j => ww j * (Numerics.ker (yy i) (yy j) * (pp j - phi (yy j)))) t
  --> le2 : |t| ≤ (1 + tailHigh) * beyond farBand * Real.exp (-kap * yy i)
  refine ⟨_, drop (a := fun j => ww j * (Numerics.ker (yy i) (yy j) * pp j)) ((hs.add ht).congr_fun fun j => by ring), by omega, fun _ => ?_⟩
  --> ⊢ |… + (s + t - ∑ j ∈ range nr, ww j * (Numerics.ker (yy i) (yy j) * pp j)) - lamTail * pp i| ≤ epsFar * pp i
  have b : |s - lamTail * phi (yy i) + t| ≤ epsFar * (tailLow * Real.exp (-kap * yy i)) :=
    (abs_add_le _ _).trans ((add_le_add le le2).trans_eq (by unfold epsFar; /-> ⊢ epsTail * Real.exp (-kap * yy i) + (1 + tailHigh) * beyond farBand * Real.exp (-kap * yy i) = (epsTail + (1 + tailHigh) * beyond farBand) / tailLow * (tailLow * Real.exp (-kap * yy i)) -/ field_simp))
  rw [pp_far h]
  --> ⊢ |… - lamTail * phi (yy i)| ≤ epsFar * phi (yy i)
  exact le_of_eq_of_le (by congr 1; ring) (b.trans (mul_le_mul_of_nonneg_left (phi_ge (far_ge h))
    (nonneg_of_mul_nonneg_left ((abs_nonneg _).trans b) (by positivity))))

noncomputable def bel (i : ℕ) : ℝ := ∑ j ∈ range (i - lo i), EE i (lo i + j)
noncomputable def abv (i : ℕ) : ℝ := ∑ j ∈ range (min (hi i) nr - (i + 1)), EE (i + 1 + j) i
noncomputable def dfc (i : ℕ) : ℝ := |bel i + ww i * mass i + abv i + mass i * (outside i / pp i - lam)| + 3 * epsBand * mass i

lemma slab_eq (a n w : ℕ) : slab a n w = if ∑ r ∈ range n, dfc (a + r) * path (a + r) ≤ Real.exp logTemple ∧
    ∑ r ∈ range n, dfc (a + r) * path (a + r) ^ 2 ≤ 1 / (4 * nslab) then ∑ r ∈ range n, (2 * bel (a + r) + ww (a + r) * mass (a + r)) else -1 := by
  unfold slab; extract_lets kept pair below defect
  --> kept : ℕ → ℕ → ℝ;  pair : ℕ → ℕ → ℕ → ℝ;  below defect : ℕ → ℝ
  --> ⊢ (if ∑ r ∈ range n, defect r * path (a + r) ≤ Real.exp logTemple ∧ ∑ r ∈ range n, defect r * path (a + r) ^ 2 ≤ 1 / (4 * ↑nslab) then ∑ r ∈ range n, (2 * below r + ww (a + r) * mass (a + r)) else -1) = …
  have p : ∀ i j k, j ≤ i → pair i j k = EE i j := fun i j k h => by
    --> i j k : ℕ;  h : j ≤ i  ⊢ pair i j k = EE i j
    simp only [pair, kept, entry_eq]; split_ifs
    --> h✝¹ : a ≤ j ∧ i < a + n ∧ i - j < w ∧ i - j < keep (a + (i - a))
    --> h✝ : i - j ≤ i - a ∧ i - j < keep (a + (i - a))  ⊢ EE (a + (i - a)) (a + (i - a) - (i - j)) = EE i j
    exacts [by congr 1 <;> omega, by omega, rfl]
  have b : ∀ r, below r = bel (a + r) := fun r => sum_congr rfl fun j hj => p _ _ _ (by have := mem_range.1 hj; /-> r j : ℕ;  hj : j ∈ range (a + r - lo (a + r));  this : j < a + r - lo (a + r)  ⊢ lo (a + r) + j ≤ a + r -/ omega)
  have d : ∀ r, defect r = dfc (a + r) := fun r => by
    --> r : ℕ  ⊢ defect r = dfc (a + r)
    simp only [defect, b, dfc, abv, fun j k => p (a + r + 1 + j) (a + r) k (by omega)]
  simp only [b, d]

lemma slab_facts : ∑ i ∈ range nr, dfc i * path i ≤ temple ∧ ∑ i ∈ range nr, dfc i * path i ^ 2 ≤ 1 / 4 ∧
    ∑ b ∈ range nslab, slabs b = ∑ i ∈ range nr, (2 * bel i + ww i * mass i) := by
  obtain ⟨h0, h1, h⟩ := H.out.2.2.2.2.2.2.2.2.2.2.2.2.2.2.1
  --> h0 : slabStart 0 = 0;  h1 : slabStart nslab = nr
  --> h : ∀ b < nslab, slabStart b ≤ slabStart (b + 1) ∧ 0 < slabs b
  have key : ∀ n ≤ nslab, ∑ i ∈ range (slabStart n), dfc i * path i ≤ n * Real.exp logTemple ∧
      ∑ i ∈ range (slabStart n), dfc i * path i ^ 2 ≤ n * (1 / (4 * nslab)) ∧
      ∑ b ∈ range n, slabs b = ∑ i ∈ range (slabStart n), (2 * bel i + ww i * mass i) := fun n hn => by
    --> n : ℕ;  hn : n ≤ nslab
    --> ⊢ ∑ i ∈ range (slabStart n), dfc i * path i ≤ ↑n * Real.exp logTemple ∧ ∑ i ∈ range (slabStart n), dfc i * path i ^ 2 ≤ ↑n * (1 / (4 * ↑nslab)) ∧ ∑ b ∈ range n, slabs b = ∑ i ∈ range (slabStart n), (2 * bel i + ww i * mass i)
    induction n with
    --> hn : 0 ≤ nslab
    --> ⊢ ∑ i ∈ range (slabStart 0), dfc i * path i ≤ ↑0 * Real.exp logTemple ∧ ∑ i ∈ range (slabStart 0), dfc i * path i ^ 2 ≤ ↑0 * (1 / (4 * ↑nslab)) ∧ ∑ b ∈ range 0, slabs b = ∑ i ∈ range (slabStart 0), (2 * bel i + ww i * mass i)
    | zero => simp [h0]
    | succ n ih =>
      --> ih : n ≤ nslab → ∑ i ∈ range (slabStart n), dfc i * path i ≤ ↑n * Real.exp logTemple ∧ ∑ i ∈ range (slabStart n), dfc i * path i ^ 2 ≤ ↑n * (1 / (4 * ↑nslab)) ∧ ∑ b ∈ range n, slabs b = ∑ i ∈ range (slabStart n), (2 * bel i + ww i * mass i)
      --> hn : n + 1 ≤ nslab
      --> ⊢ ∑ i ∈ range (slabStart (n + 1)), dfc i * path i ≤ ↑(n + 1) * Real.exp logTemple ∧ ∑ i ∈ range (slabStart (n + 1)), dfc i * path i ^ 2 ≤ ↑(n + 1) * (1 / (4 * ↑nslab)) ∧ ∑ b ∈ range (n + 1), slabs b = ∑ i ∈ range (slabStart (n + 1)), (2 * bel i + ww i * mass i)
      obtain ⟨a, b, c⟩ := ih (by omega)
      --> a : ∑ i ∈ range (slabStart n), dfc i * path i ≤ ↑n * Real.exp logTemple
      --> b : ∑ i ∈ range (slabStart n), dfc i * path i ^ 2 ≤ ↑n * (1 / (4 * ↑nslab))
      --> c : ∑ b ∈ range n, slabs b = ∑ i ∈ range (slabStart n), (2 * bel i + ww i * mass i)
      obtain ⟨le, pos⟩ := h n hn
      --> le : slabStart n ≤ slabStart (n + 1);  pos : 0 < slabs n
      obtain ⟨k, hk⟩ := Nat.exists_eq_add_of_le le
      --> k : ℕ;  hk : slabStart (n + 1) = slabStart n + k
      rw [sum_range_succ, c]
      --> ⊢ … ∧ … ∧ ∑ i ∈ range (slabStart n), (2 * bel i + ww i * mass i) + slabs n = …
      rw [slabs, slab_eq, hk, Nat.add_sub_cancel_left] at pos ⊢
      --> pos : 0 < if ∑ r ∈ range k, dfc (slabStart n + r) * path (slabStart n + r) ≤ Real.exp logTemple ∧ ∑ r ∈ range k, dfc (slabStart n + r) * path (slabStart n + r) ^ 2 ≤ 1 / (4 * ↑nslab) then ∑ r ∈ range k, (2 * bel (slabStart n + r) + ww (slabStart n + r) * mass (slabStart n + r)) else -1
      --> ⊢ (long)
      split_ifs at pos ⊢ with ok
      --> ok : ∑ r ∈ range k, dfc (slabStart n + r) * path (slabStart n + r) ≤ Real.exp logTemple ∧ ∑ r ∈ range k, dfc (slabStart n + r) * path (slabStart n + r) ^ 2 ≤ 1 / (4 * ↑nslab)
      --> pos : 0 < ∑ r ∈ range k, (2 * bel (slabStart n + r) + ww (slabStart n + r) * mass (slabStart n + r))
      --> ⊢ ∑ i ∈ range (slabStart n + k), dfc i * path i ≤ ↑(n + 1) * Real.exp logTemple ∧ ∑ i ∈ range (slabStart n + k), dfc i * path i ^ 2 ≤ ↑(n + 1) * (1 / (4 * ↑nslab)) ∧ … + ∑ r ∈ range k, (2 * bel (slabStart n + r) + ww (slabStart n + r) * mass (slabStart n + r)) = ∑ i ∈ range (slabStart n + k), (2 * bel i + ww i * mass i)
      · simp only [sum_range_add]; push_cast; /-> ⊢ ∑ i ∈ range (slabStart n), dfc i * path i + ∑ x ∈ range k, dfc (slabStart n + x) * path (slabStart n + x) ≤ (↑n + 1) * Real.exp logTemple ∧ ∑ i ∈ range (slabStart n), dfc i * path i ^ 2 + ∑ x ∈ range k, dfc (slabStart n + x) * path (slabStart n + x) ^ 2 ≤ (↑n + 1) * (1 / (4 * ↑nslab)) ∧ True -/ exact ⟨by linarith [ok.1], by linarith [ok.2], trivial⟩
      --> ok : ¬(∑ r ∈ range k, dfc (slabStart n + r) * path (slabStart n + r) ≤ Real.exp logTemple ∧ ∑ r ∈ range k, dfc (slabStart n + r) * path (slabStart n + r) ^ 2 ≤ 1 / (4 * ↑nslab))
      --> pos : 0 < -1
      --> ⊢ ∑ i ∈ range (slabStart n + k), dfc i * path i ≤ ↑(n + 1) * Real.exp logTemple ∧ ∑ i ∈ range (slabStart n + k), dfc i * path i ^ 2 ≤ ↑(n + 1) * (1 / (4 * ↑nslab)) ∧ … + -1 = ∑ i ∈ range (slabStart n + k), (2 * bel i + ww i * mass i)
      · linarith
  obtain ⟨a, b, c⟩ := h1 ▸ key nslab le_rfl
  --> a : ∑ i ∈ range nr, dfc i * path i ≤ ↑nslab * Real.exp logTemple
  --> b : ∑ i ∈ range nr, dfc i * path i ^ 2 ≤ ↑nslab * (1 / (4 * ↑nslab))
  --> c : ∑ b ∈ range nslab, slabs b = ∑ i ∈ range nr, (2 * bel i + ww i * mass i)
  exact ⟨a, b.trans (by linear_combination div_self_le_one (nslab : ℝ) / 4), c⟩

lemma EE_self {i : ℕ} (h : i < nr) : EE i i = ww i * mass i := by simp [EE, qq_near h, Numerics.ker, mass]; /-> ⊢ ww i * vv i * (ww i * vv i) = ww i * (ww i * vv i ^ 2) -/ ring

lemma near_row {i : ℕ} (h : i < nr) : ∃ a b, (0 ≤ a ∧ a ≤ epsBand * mass i) ∧ (0 ≤ b ∧ b ≤ epsBand * mass i) ∧
    ∑ j ∈ range i, EE i j = a + bel i ∧ ∑ j ∈ range nr, EE i j = a + bel i + ww i * mass i + abv i + b := by
  obtain ⟨l, u, -⟩ := H.out.2.2.2.2.2.2.2.2.2.2.2.2.1 i h
  --> l : lo i ≤ i;  u : i < hi i
  have small : ∀ S : Finset ℕ, (∀ j ∈ S, j < nr ∧ (j < lo i ∨ hi i ≤ j)) → 0 ≤ ∑ j ∈ S, EE i j ∧ ∑ j ∈ S, EE i j ≤ epsBand * mass i := fun S hS => by
    --> S : Finset ℕ;  hS : ∀ j ∈ S, j < nr ∧ (j < lo i ∨ hi i ≤ j)
    --> ⊢ 0 ≤ ∑ j ∈ S, EE i j ∧ ∑ j ∈ S, EE i j ≤ epsBand * mass i
    obtain ⟨s, hs, le, -⟩ := off_band h vv (· ∈ S) fun j hj => ⟨(hS j hj).2, vv_pos j (hS j hj).1, (near_facts (hS j hj).1).2.1⟩
    --> s : ℝ;  hs : HasSum (fun j => if j ∈ S then ww j * (Numerics.ker (yy i) (yy j) * vv j) else 0) s
    --> le : s ≤ epsBand * vv i
    rw [hs.unique (hasSum_sum_of_ne_finset_zero (s := S) fun j hj => if_neg hj)] at le
    --> le : (∑ b ∈ S, if b ∈ S then ww b * (Numerics.ker (yy i) (yy b) * vv b) else 0) ≤ epsBand * vv i
    refine ⟨sum_nonneg fun j _ => (EE_pos i j).le, le_of_eq_of_le ?_ ((mul_le_mul_of_nonneg_left le (qq_pos i).le).trans_eq (by rw [qq_near h, mass]; /-> ⊢ ww i * vv i * (epsBand * vv i) = epsBand * (ww i * vv i ^ 2) -/ ring))⟩
    --> ⊢ ∑ j ∈ S, EE i j = qq i * ∑ b ∈ S, if b ∈ S then ww b * (Numerics.ker (yy i) (yy b) * vv b) else 0
    rw [mul_sum]; /-> ⊢ ∑ j ∈ S, EE i j = ∑ i_1 ∈ S, qq i * if i_1 ∈ S then ww i_1 * (Numerics.ker (yy i) (yy i_1) * vv i_1) else 0 -/ exact sum_congr rfl fun j hj => by rw [if_pos hj, EE, qq_near (hS j hj).1]; /-> j : ℕ;  hj : j ∈ S  ⊢ qq i * Numerics.ker (yy i) (yy j) * (ww j * vv j) = qq i * (ww j * (Numerics.ker (yy i) (yy j) * vv j)) -/ ring
  have e : ∑ j ∈ range i, EE i j = ∑ j ∈ range (lo i), EE i j + bel i := by rw [bel, ← sum_range_add, Nat.add_sub_cancel' l]
  refine ⟨_, _, small (range (lo i)) (by simp only [mem_range]; omega), small (Ico (min (hi i) nr) nr) (by simp only [mem_Ico]; omega), e, ?_⟩
  --> ⊢ ∑ j ∈ range nr, EE i j = ∑ j ∈ range (lo i), EE i j + bel i + ww i * mass i + abv i + ∑ j ∈ Ico (min (hi i) nr) nr, EE i j
  simp only [abv, EE_symm (i + 1 + _)]
  --> ⊢ ∑ j ∈ range nr, EE i j = … + ∑ x ∈ range (min (hi i) nr - (i + 1)), EE i (i + 1 + x) + …
  rw [← e, ← EE_self h, ← sum_range_succ, ← sum_range_add, Nat.add_sub_cancel' (by omega), sum_range_add_sum_Ico _ (min_le_right _ _)]

lemma near_form : formNear + lam * massAll ≤ ∑ i ∈ range nr, ∑ j ∈ range nr, EE i j ∧
    ∑ i ∈ range nr, ∑ j ∈ range nr, EE i j ≤ formNear + lam * massAll + 2 * epsBand * massAll := by
  have e : ∀ n, ∑ i ∈ range n, ∑ j ∈ range n, EE i j = ∑ i ∈ range n, (2 * ∑ j ∈ range i, EE i j + EE i i) := fun n => by
    --> n : ℕ  ⊢ ∑ i ∈ range n, ∑ j ∈ range n, EE i j = ∑ i ∈ range n, (2 * ∑ j ∈ range i, EE i j + EE i i)
    induction n with
    --> ⊢ ∑ i ∈ range 0, ∑ j ∈ range 0, EE i j = ∑ i ∈ range 0, (2 * ∑ j ∈ range i, EE i j + EE i i)
    | zero => simp
    --> ih : ∑ i ∈ range n, ∑ j ∈ range n, EE i j = ∑ i ∈ range n, (2 * ∑ j ∈ range i, EE i j + EE i i)
    --> ⊢ ∑ i ∈ range (n + 1), ∑ j ∈ range (n + 1), EE i j = ∑ i ∈ range (n + 1), (2 * ∑ j ∈ range i, EE i j + EE i i)
    | succ n ih => rw [sum_range_succ _ n, sum_range_succ (fun i => 2 * _ + _), ← ih]; simp only [sum_range_succ, sum_add_distrib, EE_symm _ n]; /-> ⊢ ∑ x ∈ range n, ∑ j ∈ range n, EE x j + ∑ x ∈ range n, EE n x + (∑ x ∈ range n, EE n x + EE n n) = ∑ x ∈ range n, ∑ j ∈ range n, EE x j + (2 * ∑ x ∈ range n, EE n x + EE n n) -/ ring
  rw [e, formNear, sub_add_cancel, slab_facts.2.2, massAll, mul_sum, ← sum_add_distrib]
  --> ⊢ ∑ i ∈ range nr, (2 * bel i + ww i * mass i) ≤ ∑ i ∈ range nr, (2 * ∑ j ∈ range i, EE i j + EE i i) ∧ ∑ i ∈ range nr, (2 * ∑ j ∈ range i, EE i j + EE i i) ≤ ∑ x ∈ range nr, (2 * bel x + ww x * mass x + 2 * epsBand * mass x)
  constructor <;> refine sum_le_sum fun i hi => ?_ <;> obtain ⟨a, b, ⟨_, _⟩, -, _, -⟩ := near_row (mem_range.1 hi) <;>
    linarith [EE_self (mem_range.1 hi)]

lemma mass_pos {i : ℕ} (h : i < nr) : 0 < mass i := mul_pos (ww_pos i) (pow_pos (vv_pos i h) 2)

theorem matrix_le : OpLe (fun i j => KK (yy i) (yy j)) (weighted ww) (weighted ww) (.ofReal (lamUp ^ 2)) := by
  obtain ⟨⟨o, tree⟩, -, ⟨l0, -⟩, -⟩ := H.out.2.2.2.2.2.2.2.2.2.2.2.2.2
  --> o : root < nr
  --> tree : ∀ i < nr, i = root ∨ parent i < nr ∧ path (parent i) < path i ∧ 1 ≤ ww i * vv i * Numerics.ker (rough (yy i)) (rough (yy (parent i))) * (ww (parent i) * vv (parent i)) * (path i - path (parent i)) ^ 2
  --> l0 : 0 < lam
  choose g hg near far using far_columns
  --> g : ℕ → ℝ
  --> hg : ∀ (i : ℕ), HasSum (fun j => ww (nr + j) * (Numerics.ker (yy i) (yy (nr + j)) * pp (nr + j))) (g i)
  --> near : ∀ i < nr, outside i ≤ g i ∧ g i ≤ outside i + epsBand * pp i
  --> far : ∀ (i : ℕ), nr ≤ i → |∑ j ∈ range nr, ww j * (Numerics.ker (yy i) (yy j) * pp j) + g i - lamTail * pp i| ≤ epsFar * pp i
  have m0 := mass_pos o
  --> m0 : 0 < mass root
  refine opLe_of_tail (k := fun i j => Numerics.ker (yy i) (yy j)) ww_pos (fun _ _ => ker_pos _ _) (fun _ _ => ker_symm _ _)
    (lt_max_of_lt_right (by positivity)) nr pp_pos hg (fun i => ?_) fun f => ?_
  --> i : ℕ
  --> ⊢ ∑ j ∈ range nr, ww j * (Numerics.ker (yy (nr + i)) (yy j) * pp j) + g (nr + i) ≤ lamUp * pp (nr + i)
  · refine le_trans ?_ (mul_le_mul_of_nonneg_right (le_max_left _ _) (pp_pos _).le)
    --> ⊢ … ≤ (lamTail + epsFar) * pp (nr + i)
    linarith [(abs_le.1 (far (nr + i) (by omega))).2]
  --> f : ℕ → ℝ
  --> ⊢ ∑ i ∈ range nr, ∑ j ∈ range nr, ww i * ww j * Numerics.ker (yy i) (yy j) * (f i * f j) + ∑ i ∈ range nr, ww i * f i ^ 2 / pp i * g i ≤ lamUp * ∑ i ∈ range nr, ww i * f i ^ 2
  have gb : ∀ i < nr, mass i * (outside i / pp i) ≤ mass i * (g i / pp i) ∧ mass i * (g i / pp i) ≤ mass i * (outside i / pp i + epsBand) := fun i h => by
    --> i : ℕ;  h : i < nr
    --> ⊢ mass i * (outside i / pp i) ≤ mass i * (g i / pp i) ∧ mass i * (g i / pp i) ≤ mass i * (outside i / pp i + epsBand)
    have := mass_pos h; have p := pp_pos i
    --> this : 0 < mass i;  p : 0 < pp i
    obtain ⟨a, b⟩ := near i h
    --> a : outside i ≤ g i;  b : g i ≤ outside i + epsBand * pp i
    refine ⟨by gcongr, ?_⟩
    --> ⊢ mass i * (g i / pp i) ≤ mass i * (outside i / pp i + epsBand)
    rw [div_add' _ _ _ p.ne']; /-> ⊢ mass i * (g i / pp i) ≤ mass i * ((outside i + epsBand * pp i) / pp i) -/ gcongr
  have T := temple_bound (N := nr) (o := root) (c := EE) (r := fun i => ∑ j ∈ range nr, EE i j + mass i * (g i / pp i) - lam * mass i) (b := dfc) (d := path)
    (fun i _ j _ => (EE_pos i j).le) (fun i => by unfold path; /-> i : ℕ  ⊢ 0 ≤ if i = root then 0 else Real.exp (rough (logDist i)) -/ positivity)
    (fun i h => (tree i h).imp_right fun ⟨a, b, c⟩ => ⟨_, a, b, by rw [EE, qq_near h, qq_near a]; simpa only [rough_eq] using c⟩)
    (fun i h => by
      --> i : ℕ;  h : i < nr  ⊢ |∑ j ∈ range nr, EE i j + mass i * (g i / pp i) - lam * mass i| ≤ dfc i
      obtain ⟨a, b, ⟨_, _⟩, ⟨_, _⟩, -, e⟩ := near_row h
      --> a b : ℝ;  left✝¹ : 0 ≤ a;  right✝¹ : a ≤ epsBand * mass i;  left✝ : 0 ≤ b
      --> right✝ : b ≤ epsBand * mass i;  e : ∑ j ∈ range nr, EE i j = a + bel i + ww i * mass i + abv i + b
      obtain ⟨_, _⟩ := gb i h
      --> left✝ : mass i * (outside i / pp i) ≤ mass i * (g i / pp i)
      --> right✝ : mass i * (g i / pp i) ≤ mass i * (outside i / pp i + epsBand)
      obtain ⟨_, _⟩ := abs_le.1 (le_refl |bel i + ww i * mass i + abv i + mass i * (outside i / pp i - lam)|)
      --> left✝ : -|bel i + ww i * mass i + abv i + mass i * (outside i / pp i - lam)| ≤ bel i + ww i * mass i + abv i + mass i * (outside i / pp i - lam)
      --> right✝ : bel i + ww i * mass i + abv i + mass i * (outside i / pp i - lam) ≤ |bel i + ww i * mass i + abv i + mass i * (outside i / pp i - lam)|
      rw [dfc, abs_le]; constructor <;> linarith) slab_facts.1 slab_facts.2.1 fun i => f i / vv i
  --> T : ∑ i ∈ range nr, (∑ j ∈ range nr, EE i j + mass i * (g i / pp i) - lam * mass i) * (f i / vv i) ^ 2 ≤ (∑ i ∈ range nr, ∑ j ∈ range nr, EE i j * (f i / vv i - f j / vv j) ^ 2) / 2 + (∑ i ∈ range nr, (∑ j ∈ range nr, EE i j + mass i * (g i / pp i) - lam * mass i) + 4 * temple ^ 2) * (f root / vv root) ^ 2
  have Q : ∑ i ∈ range nr, (∑ j ∈ range nr, EE i j + mass i * (g i / pp i) - lam * mass i) + 4 * temple ^ 2
      ≤ max 0 (formUp + 3 * epsBand * massAll + 4 * temple ^ 2) := by
    have := sum_le_sum fun i hi => (gb i (mem_range.1 hi)).2
    --> this : ∑ i ∈ range nr, mass i * (g i / pp i) ≤ ∑ i ∈ range nr, mass i * (outside i / pp i + epsBand)
    simp only [mul_add, sum_add_distrib, sum_sub_distrib, ← sum_mul, ← mul_sum, ← massAll.eq_1] at this ⊢
    --> this : ∑ i ∈ range nr, mass i * (g i / pp i) ≤ ∑ x ∈ range nr, mass x * (outside x / pp x) + massAll * epsBand
    --> ⊢ ∑ x ∈ range nr, ∑ j ∈ range nr, EE x j + ∑ x ∈ range nr, mass x * (g x / pp x) - lam * massAll + 4 * temple ^ 2 ≤ …
    exact le_max_of_le_right (by rw [formUp]; /-> ⊢ … ≤ formNear + ∑ i ∈ range nr, mass i * (outside i / pp i) + 3 * epsBand * massAll + 4 * temple ^ 2 -/ linarith [near_form.2])
  have L : lam + max 0 (formUp + 3 * epsBand * massAll + 4 * temple ^ 2) / mass root ≤ lamUp := le_max_right _ _
  have D0 := le_max_left 0 (formUp + 3 * epsBand * massAll + 4 * temple ^ 2)
  --> D0 : 0 ≤ max 0 (formUp + 3 * epsBand * massAll + 4 * temple ^ 2)
  change _ ≤ lamUp * _
  generalize max 0 (formUp + 3 * epsBand * massAll + 4 * temple ^ 2) = D at *
  --> D : ℝ
  --> Q : ∑ i ∈ range nr, (∑ j ∈ range nr, EE i j + mass i * (g i / pp i) - lam * mass i) + 4 * temple ^ 2 ≤ D
  --> L : lam + D / mass root ≤ lamUp;  D0 : 0 ≤ D
  have q0 : ∀ i ∈ range nr, 0 ≤ ww i * f i ^ 2 := fun i _ => mul_nonneg (ww_pos i).le (sq_nonneg _)
  have R : D * (f root / vv root) ^ 2 ≤ D / mass root * ∑ i ∈ range nr, ww i * f i ^ 2 :=
    le_of_eq_of_le (by have := ww_pos root; have := vv_pos _ o; unfold mass; /-> this✝ : 0 < ww root;  this : 0 < vv root  ⊢ D * (f root / vv root) ^ 2 = D / (ww root * vv root ^ 2) * (ww root * f root ^ 2) -/ field_simp)
      (mul_le_mul_of_nonneg_left (single_le_sum q0 (mem_range.2 o)) (by positivity))
  have e1 : ∑ i ∈ range nr, (∑ j ∈ range nr, EE i j + mass i * (g i / pp i) - lam * mass i) * (f i / vv i) ^ 2
      = ∑ i ∈ range nr, ∑ j ∈ range nr, EE i j * (f i / vv i) ^ 2 + ∑ i ∈ range nr, ww i * f i ^ 2 / pp i * g i - lam * ∑ i ∈ range nr, ww i * f i ^ 2 := by
    rw [mul_sum, ← sum_add_distrib, ← sum_sub_distrib]
    --> ⊢ … = ∑ x ∈ range nr, (∑ j ∈ range nr, EE x j * (f x / vv x) ^ 2 + ww x * f x ^ 2 / pp x * g x - lam * (ww x * f x ^ 2))
    refine sum_congr rfl fun i hi => ?_
    --> i : ℕ;  hi : i ∈ range nr
    --> ⊢ … = ∑ j ∈ range nr, EE i j * (f i / vv i) ^ 2 + ww i * f i ^ 2 / pp i * g i - lam * (ww i * f i ^ 2)
    have := vv_pos i (mem_range.1 hi); have := pp_pos i
    --> this✝ : 0 < vv i;  this : 0 < pp i
    rw [← sum_mul, mass]; /-> ⊢ (∑ j ∈ range nr, EE i j + ww i * vv i ^ 2 * (g i / pp i) - lam * (ww i * vv i ^ 2)) * (f i / vv i) ^ 2 = (∑ i_1 ∈ range nr, EE i i_1) * (f i / vv i) ^ 2 + ww i * f i ^ 2 / pp i * g i - lam * (ww i * f i ^ 2) -/ field_simp
  have e2 : ∑ i ∈ range nr, ∑ j ∈ range nr, EE i j * (f i / vv i - f j / vv j) ^ 2
      = ∑ i ∈ range nr, ∑ j ∈ range nr, EE i j * (f i / vv i) ^ 2 + ∑ i ∈ range nr, ∑ j ∈ range nr, EE j i * (f j / vv j) ^ 2
        - 2 * ∑ i ∈ range nr, ∑ j ∈ range nr, ww i * ww j * Numerics.ker (yy i) (yy j) * (f i * f j) := by
    simp only [mul_sum, ← sum_add_distrib, ← sum_sub_distrib]
    --> ⊢ … = ∑ x ∈ range nr, ∑ x_1 ∈ range nr, (EE x x_1 * (f x / vv x) ^ 2 + EE x_1 x * (f x_1 / vv x_1) ^ 2 - 2 * (ww x * ww x_1 * Numerics.ker (yy x) (yy x_1) * (f x * f x_1)))
    refine sum_congr rfl fun i hi => sum_congr rfl fun j hj => ?_
    --> i : ℕ;  hi : i ∈ range nr;  j : ℕ;  hj : j ∈ range nr
    --> ⊢ … = EE i j * (f i / vv i) ^ 2 + EE j i * (f j / vv j) ^ 2 - 2 * (ww i * ww j * Numerics.ker (yy i) (yy j) * (f i * f j))
    have := vv_pos i (mem_range.1 hi); have := vv_pos j (mem_range.1 hj)
    --> this✝ : 0 < vv i;  this : 0 < vv j
    rw [EE_symm j, EE, qq_near (mem_range.1 hi), qq_near (mem_range.1 hj)]; field_simp; /-> ⊢ ww i * Numerics.ker (yy i) (yy j) * ww j * (vv j * f i - vv i * f j) ^ 2 = ww i * Numerics.ker (yy i) (yy j) * ww j * (vv j ^ 2 * f i ^ 2 + vv i ^ 2 * f j ^ 2 - vv i * vv j * f i * f j * 2) -/ ring
  rw [sum_comm (f := fun i j => EE j i * (f j / vv j) ^ 2)] at e2
  --> e2 : … = … + ∑ y ∈ range nr, ∑ x ∈ range nr, EE y x * (f y / vv y) ^ 2 - …
  linarith [mul_le_mul_of_nonneg_right Q (sq_nonneg (f root / vv root)), mul_le_mul_of_nonneg_right L (sum_nonneg q0)]

lemma far_mass : ∃ M, HasSum (fun j => ww (nr + j) * pp (nr + j) ^ 2) M ∧ massFar ≤ M := by
  have A0 := AA_pos; have h0 := hh_pos; have k0 := tail_facts.1; have l0 := far_facts.1; have c0 := cHigh_pos
  --> A0 : 0 < AA;  h0 : 0 < hh;  k0 : 0 < kap;  l0 : 0 < tailLow;  c0 : 0 < cHigh
  have node : ∀ j : ℕ, ∃ t : ℝ, hh * j ≤ t ∧ t ≤ hh * (nr + nq : ℕ) + hh * j ∧ yy (nr + j) = ymap (t0 + t) ∧
      ww (nr + j) = hh * dmap (t0 + t) * mu (yy (nr + j)) := fun j => by
    --> j : ℕ
    --> ⊢ ∃ t, hh * ↑j ≤ t ∧ t ≤ hh * ↑(nr + nq) + hh * ↑j ∧ yy (nr + j) = ymap (t0 + t) ∧ ww (nr + j) = hh * dmap (t0 + t) * mu (yy (nr + j))
    have := H.out.2.2.2.1.1
    --> this : ng ≤ nr
    have n : ¬ nr + j < ng := by omega
    exact ⟨hh * (nr + j - ng + nq : ℕ), by gcongr; omega, by rw [← mul_add, ← Nat.cast_add]; gcongr hh * (?_ : ℕ); /-> ⊢ nr + j - ng + nq ≤ nr + nq + j -/ omega,
      by rw [yy, if_neg n, ybase], by rw [ww, yy, if_neg n, if_neg n, wbase]⟩
  have q1 : Real.exp (-(2 * kap * AA * hh)) < 1 := Real.exp_lt_one_iff.2 (neg_neg_of_pos (by positivity))
  have geo : ∀ W C Y : ℝ, HasSum (fun j : ℕ => W * (C * Real.exp (-kap * (yw + AA * (Y + hh * j)))) ^ 2)
      (W * (C * Real.exp (-kap * (yw + AA * Y))) ^ 2 / (1 - Real.exp (-(2 * kap * AA * hh)))) := fun W C Y =>
    ((hasSum_geometric_of_lt_one (Real.exp_pos _).le q1).mul_left _).congr_fun fun j => by
      --> W C Y : ℝ;  j : ℕ
      --> ⊢ W * (C * Real.exp (-kap * (yw + AA * (Y + hh * ↑j)))) ^ 2 = W * (C * Real.exp (-kap * (yw + AA * Y))) ^ 2 * Real.exp (-(2 * kap * AA * hh)) ^ j
      simp only [mul_pow, ← Real.exp_nat_mul, mul_assoc, ← Real.exp_add]; congr 3; push_cast; /-> ⊢ 2 * (-kap * (yw + AA * (Y + hh * ↑j))) = 2 * (-kap * (yw + AA * Y)) + ↑j * -(2 * (kap * (AA * hh))) -/ ring
  have sm : Summable fun j => ww (nr + j) * pp (nr + j) ^ 2 := (geo (hh * AA * 1) cHigh t0).summable.of_nonneg_of_le
    (fun j => mul_nonneg (ww_pos _).le (sq_nonneg _)) fun j => by
      --> j : ℕ
      --> ⊢ ww (nr + j) * pp (nr + j) ^ 2 ≤ hh * AA * 1 * (cHigh * Real.exp (-kap * (yw + AA * (t0 + hh * ↑j)))) ^ 2
      obtain ⟨t, t1, -, ey, ew⟩ := node j
      --> t : ℝ;  t1 : hh * ↑j ≤ t;  ey : yy (nr + j) = ymap (t0 + t)
      --> ew : ww (nr + j) = hh * dmap (t0 + t) * mu (yy (nr + j))
      have d : dmap (t0 + t) ≤ AA := by
        rw [dmap, div_le_iff₀ (by positivity)]; gcongr; /-> ⊢ Real.exp (t0 + t) ≤ √(1 + Real.exp (t0 + t) ^ 2) -/ exact Real.le_sqrt_of_sq_le (by linarith)
      have y : yw + AA * (t0 + hh * j) ≤ yy (nr + j) := by
        rw [ey, ymap]; gcongr
        --> ⊢ t0 + hh * ↑j ≤ Real.log (Real.exp (t0 + t) + √(1 + Real.exp (t0 + t) ^ 2))
        exact (Real.le_log_iff_exp_le (by positivity)).2 (le_add_of_le_of_nonneg (by gcongr) (Real.sqrt_nonneg _))
      have := mu_pos (yy (nr + j)); have := mu_le_one (yy (nr + j)); have := pp_pos (nr + j)
      --> this✝¹ : 0 < mu (yy (nr + j));  this✝ : mu (yy (nr + j)) ≤ 1;  this : 0 < pp (nr + j)
      rw [ew]; gcongr
      --> ⊢ pp (nr + j) ≤ cHigh * Real.exp (-kap * (yw + AA * (t0 + hh * ↑j)))
      exact (pp_le _).trans (by simp only [neg_mul]; /-> ⊢ cHigh * Real.exp (-(kap * yy (nr + j))) ≤ cHigh * Real.exp (-(kap * (yw + AA * (t0 + hh * ↑j)))) -/ gcongr)
  refine ⟨_, sm.hasSum, le_trans ?_ (hasSum_le (fun j => ?_) (geo (hh * (AA * Real.exp t0 / (1 + Real.exp t0)) * Real.exp (-dd)) tailLow
    (Real.log (1 + 2 * Real.exp t0) + hh * (nr + nq : ℕ))) sm.hasSum)⟩
  --> ⊢ massFar ≤ hh * (AA * Real.exp t0 / (1 + Real.exp t0)) * Real.exp (-dd) * (tailLow * Real.exp (-kap * (yw + AA * (Real.log (1 + 2 * Real.exp t0) + hh * ↑(nr + nq))))) ^ 2 / (1 - Real.exp (-(2 * kap * AA * hh)))
  · exact div_le_div_of_nonneg_left (by positivity) (sub_pos.2 q1) (by linarith [Real.add_one_le_exp (-(2 * kap * AA * hh))])
  --> j : ℕ
  --> ⊢ hh * (AA * Real.exp t0 / (1 + Real.exp t0)) * Real.exp (-dd) * (tailLow * Real.exp (-kap * (yw + AA * (Real.log (1 + 2 * Real.exp t0) + hh * ↑(nr + nq) + hh * ↑j)))) ^ 2 ≤ ww (nr + j) * pp (nr + j) ^ 2
  obtain ⟨t, t1, t2, ey, ew⟩ := node j
  --> t : ℝ;  t1 : hh * ↑j ≤ t;  t2 : t ≤ hh * ↑(nr + nq) + hh * ↑j;  ey : yy (nr + j) = ymap (t0 + t)
  --> ew : ww (nr + j) = hh * dmap (t0 + t) * mu (yy (nr + j))
  have e1 : 1 ≤ Real.exp t := Real.one_le_exp (le_trans (by positivity) t1)
  have r0 := Real.exp_pos t0
  --> r0 : 0 < Real.exp t0
  have s : √(1 + Real.exp (t0 + t) ^ 2) ≤ (1 + Real.exp t0) * Real.exp t :=
    Real.sqrt_le_iff.2 ⟨by positivity, by rw [Real.exp_add]; /-> ⊢ 1 + (Real.exp t0 * Real.exp t) ^ 2 ≤ ((1 + Real.exp t0) * Real.exp t) ^ 2 -/ nlinarith only [e1, mul_pos r0 (pow_pos (Real.exp_pos t) 2)]⟩
  have d : AA * Real.exp t0 / (1 + Real.exp t0) ≤ dmap (t0 + t) :=
    le_of_eq_of_le (by rw [Real.exp_add]; field_simp) (div_le_div_of_nonneg_left (by positivity) (by positivity) s)
  have y : yy (nr + j) ≤ yw + AA * (Real.log (1 + 2 * Real.exp t0) + hh * (nr + nq : ℕ) + hh * j) := by
    rw [ey, ymap, add_assoc (Real.log _)]; grw [← t2]; gcongr
    --> ⊢ Real.log (Real.exp (t0 + t) + √(1 + Real.exp (t0 + t) ^ 2)) ≤ Real.log (1 + 2 * Real.exp t0) + t
    rw [Real.log_le_iff_le_exp (by positivity), Real.exp_add (Real.log _), Real.exp_log (by positivity)]
    --> ⊢ Real.exp (t0 + t) + √(1 + Real.exp (t0 + t) ^ 2) ≤ (1 + 2 * Real.exp t0) * Real.exp t
    linarith [Real.exp_add t0 t]
  have X := far_ge (Nat.le_add_right nr j)
  --> X : XX ≤ yy (nr + j)
  have m : Real.exp (-dd) ≤ mu (yy (nr + j)) := by
    have a : Real.exp (-aa * yy (nr + j)) ≤ 1 := Real.exp_le_one_iff.2 (by nlinarith only [aa_pos, X, tail_facts.2.2.2.2.2.2.2.1])
    have b : (Real.exp (-aa * yy (nr + j)) - 1) ^ 2 ≤ 1 := by nlinarith only [a, Real.exp_pos (-aa * yy (nr + j))]
    exact Real.exp_le_exp.2 (by nlinarith only [b, dd_pos])
  have := dmap_pos (t0 + t)
  --> this : 0 < dmap (t0 + t)
  have := mu_pos (yy (nr + j))
  --> this : 0 < mu (yy (nr + j))
  rw [ew, pp_far (by omega)]; gcongr
  --> ⊢ tailLow * … ≤ phi (yy (nr + j))
  exact le_trans (by simp only [neg_mul]; gcongr) (phi_ge X)

theorem matrix_gt : ¬ OpLe (fun i j => KK (yy i) (yy j)) (weighted ww) (weighted ww) (.ofReal (lamLow ^ 2)) := fun h => by
  --> ⊢ False
  obtain ⟨z0, z1, pos⟩ := H.out.2.2.2.2.2.2.2.2.2.2.2.2.2.2.2.2.1
  --> z0 : 0 ≤ zeta;  z1 : 0 ≤ zeta ^ 2 * (lamTail - epsFar - lamLow)
  --> pos : 0 < formLow + (lam - lamLow) * massAll + zeta ^ 2 * (lamTail - epsFar - lamLow) * massFar
  choose g hg near far using far_columns
  --> g : ℕ → ℝ
  --> hg : ∀ (i : ℕ), HasSum (fun j => ww (nr + j) * (Numerics.ker (yy i) (yy (nr + j)) * pp (nr + j))) (g i)
  --> near : ∀ i < nr, outside i ≤ g i ∧ g i ≤ outside i + epsBand * pp i
  --> far : ∀ (i : ℕ), nr ≤ i → |∑ j ∈ range nr, ww j * (Numerics.ker (yy i) (yy j) * pp j) + g i - lamTail * pp i| ≤ epsFar * pp i
  obtain ⟨M, hM, le⟩ := far_mass
  --> M : ℝ;  hM : HasSum (fun j => ww (nr + j) * pp (nr + j) ^ 2) M;  le : massFar ≤ M
  have R := rayleigh (k := fun i j => Numerics.ker (yy i) (yy j)) (l := lamTail - epsFar) ww_pos (fun _ _ => ker_pos _ _) (fun _ _ => ker_symm _ _)
    (by have := epsOp_nonneg; unfold lamLow; positivity) nr pp_pos vv_pos z0 hg hM (fun i => by linarith [(abs_le.1 (far (nr + i) (by omega))).1]) h
  --> R : ∑ i ∈ range nr, ww i * vv i * ∑ j ∈ range nr, ww j * (Numerics.ker (yy i) (yy j) * vv j) + ∑ i ∈ range nr, ww i * (g i * (2 * zeta * vv i - zeta ^ 2 * pp i)) + zeta ^ 2 * (lamTail - epsFar - lamLow) * M ≤ lamLow * ∑ i ∈ range nr, ww i * vv i ^ 2
  have a : ∑ i ∈ range nr, ww i * vv i * ∑ j ∈ range nr, ww j * (Numerics.ker (yy i) (yy j) * vv j) = ∑ i ∈ range nr, ∑ j ∈ range nr, EE i j := by
    simp only [mul_sum]
    --> ⊢ ∑ x ∈ range nr, ∑ i ∈ range nr, ww x * vv x * (ww i * (Numerics.ker (yy x) (yy i) * vv i)) = …
    exact sum_congr rfl fun i hi => sum_congr rfl fun j hj => by rw [EE, qq_near (mem_range.1 hi), qq_near (mem_range.1 hj)]; /-> i : ℕ;  hi : i ∈ range nr;  j : ℕ;  hj : j ∈ range nr  ⊢ ww i * vv i * (ww j * (Numerics.ker (yy i) (yy j) * vv j)) = ww i * vv i * Numerics.ker (yy i) (yy j) * (ww j * vv j) -/ ring
  have b : formLow ≤ formNear + ∑ i ∈ range nr, ww i * (g i * (2 * zeta * vv i - zeta ^ 2 * pp i)) := by
    refine add_le_add le_rfl (sum_le_sum fun i hi => mul_le_mul_of_nonneg_left ?_ (ww_pos i).le)
    --> i : ℕ;  hi : i ∈ range nr
    --> ⊢ outside i * (2 * zeta * vv i - zeta ^ 2 * pp i) - zeta ^ 2 * epsBand * pp i ^ 2 ≤ g i * (2 * zeta * vv i - zeta ^ 2 * pp i)
    obtain ⟨a, b⟩ := near i (mem_range.1 hi)
    --> a : outside i ≤ g i;  b : g i ≤ outside i + epsBand * pp i
    linear_combination 2 * mul_le_mul_of_nonneg_right a (mul_nonneg z0 (vv_pos i (mem_range.1 hi)).le)
      + mul_le_mul_of_nonneg_right b (mul_nonneg (sq_nonneg zeta) (pp_pos i).le)
  rw [show ∑ i ∈ range nr, ww i * vv i ^ 2 = massAll from rfl] at R
  --> R : … ≤ lamLow * massAll
  linarith [near_form.1, mul_le_mul_of_nonneg_left le z1]

end

theorem claim_low (h : Facts) : Claim fLow :=
  have : Fact Facts := ⟨h⟩
  claim_of_opLe (by have := epsOp_nonneg; positivity) ((discretize (sq_nonneg _)).1 matrix_le) h.2.2.2.2.2.2.2.2.2.2.2.2.2.2.2.1.2

theorem not_claim_high (h : Facts) (hr : rho = stiffening) : ¬ Claim fHigh := fun c =>
  have : Fact Facts := ⟨h⟩
  matrix_gt (by
    --> ⊢ OpLe (fun i j => KK (yy i) (yy j)) (weighted ww) (weighted ww) (ENNReal.ofReal (lamLow ^ 2))
    rw [lamLow, Real.sq_sqrt (by have := epsOp_nonneg; /-> this : 0 ≤ epsOp  ⊢ 0 ≤ Real.exp (-fHigh / pTemp) ^ 2 + 4 * epsOp -/ positivity)]
    --> ⊢ OpLe (fun i j => KK (yy i) (yy j)) (weighted ww) (weighted ww) (ENNReal.ofReal (Real.exp (-fHigh / pTemp) ^ 2 + 4 * epsOp))
    exact (discretize (sq_nonneg _)).2 (opLe_of_claim hr c))

end PBD

theorem main : Facts → Claim (23.0019627389127544026632805251949515362858762104717777201255394769866244343166250026632352275789070945302559829727326214085583577506780986304646878185101115158634109151865597292072889386823254772176567052900842398470114713244135805847583611692632638179119383993866194676275810298978614513089581379892959615078968768792187736730801063162703239495333884182643020139500267614634049854652271121565335432673509329240974498383010852886047096607028516279511145834481755940084602178104365823409884772387060043136155576977425408492280609036243117775348169921366872608659945839713862997411359618781192618199109705360702689048985740543640318139809544369205853800047887873904213590719985093855293692507061212839416214025437505239251773550900577732332686094670545485300958029402214486040522799116479764505554190983677778213970295960013894099461656704833254560936863892595201106587583175548435457308183211380104698779083793380367173452085149887421769095703749671949939368651827164428176122318759435392723887747003601866223120084625472019410755695639779253008708300631206890777021833662427692483635561853361855433476149082453593682625631543608142780248836520928650002519090192569952679450929023292944448130714163284791519638885136528034863566947664856355228197963789729938881926374468238492221126282056977021957701390518594065761395526303329177563122227190381424681091861049156000584685120950286612538970780291490342277766796371636731594505550172773394546635928600861750021315952609279564781428510389729513973692744757005831829932452713653410555225688005349730958340547347657344180161671955795712784465514689477998956166396926219281848610164989309791953734440736708095206951348986023902373257462267378662296888465169660560018167284874305083592726371676792883200557311167330837649814410898043733272573228083453932373229289813063065630180980270145590191659613710942128478104700100918619195207036239152598528609213787613681617511308343859084170783798960788687355772294947190123812965726244408086981133648846070263750665838386250663071094951583946198293192433074941712973839886584792656789154076788873898415878921394948041103673616125446658477028229861897050947389245254506521442582893198212512176265773560819473790018733503798097876254043238118661926952668464500103797075218985896120884002886944900833165452550248796148294614079325460870011531488762858897186973195119999901535731941985682865199514015070825266205143321842436778140574887255753028560542052030943162195376234731849871733226323805846363585009960573644781722175427363473940056892396236720718398188527119427400231234389125979571693684931340117940872070754810219080081152945813866606298344998275166771828115548555243191960581147612128963264475508262386315594676402660990398574981558846275016130632521866969548595107028233090633540389049984166744001056836500609343293768283606963279509889687869912543664440667643908029808790699170020365840881887885647918487947889901523184024564763744046523033428408526594204120650327917795038582047330481323571914604365294951149538748173254652666098005799890012648264530908541858847825174992937716011217190182445972223972471258273229772829185316435478101085314865215646316409883820708447934153475666665892089198868603205196034327734252324237366395961562665173358908801899404715295967176493535990504928319356596808869306547063542127186443925904730452592397020267625185) ∧ ¬Claim (23.0019627389127544026632805251949515362858762104717777201255394769866244343166250026632352275789070945302559829727326214085583577506780986304646878185101115158634109151865597292072889386823254772176567052900842398470114713244135805847583611692632638179119383993866194676275810298978614513089581379892959615078968768792187736730801063162703239495333884182643020139500267614634049854652271121565335432673509329240974498383010852886047096607028516279511145834481755940084602178104365823409884772387060043136155576977425408492280609036243117775348169921366872608659945839713862997411359618781192618199109705360702689048985740543640318139809544369205853800047887873904213590719985093855293692507061212839416214025437505239251773550900577732332686094670545485300958029402214486040522799116479764505554190983677778213970295960013894099461656704833254560936863892595201106587583175548435457308183211380104698779083793380367173452085149887421769095703749671949939368651827164428176122318759435392723887747003601866223120084625472019410755695639779253008708300631206890777021833662427692483635561853361855433476149082453593682625631543608142780248836520928650002519090192569952679450929023292944448130714163284791519638885136528034863566947664856355228197963789729938881926374468238492221126282056977021957701390518594065761395526303329177563122227190381424681091861049156000584685120950286612538970780291490342277766796371636731594505550172773394546635928600861750021315952609279564781428510389729513973692744757005831829932452713653410555225688005349730958340547347657344180161671955795712784465514689477998956166396926219281848610164989309791953734440736708095206951348986023902373257462267378662296888465169660560018167284874305083592726371676792883200557311167330837649814410898043733272573228083453932373229289813063065630180980270145590191659613710942128478104700100918619195207036239152598528609213787613681617511308343859084170783798960788687355772294947190123812965726244408086981133648846070263750665838386250663071094951583946198293192433074941712973839886584792656789154076788873898415878921394948041103673616125446658477028229861897050947389245254506521442582893198212512176265773560819473790018733503798097876254043238118661926952668464500103797075218985896120884002886944900833165452550248796148294614079325460870011531488762858897186973195119999901535731941985682865199514015070825266205143321842436778140574887255753028560542052030943162195376234731849871733226323805846363585009960573644781722175427363473940056892396236720718398188527119427400231234389125979571693684931340117940872070754810219080081152945813866606298344998275166771828115548555243191960581147612128963264475508262386315594676402660990398574981558846275016130632521866969548595107028233090633540389049984166744001056836500609343293768283606963279509889687869912543664440667643908029808790699170020365840881887885647918487947889901523184024564763744046523033428408526594204120650327917795038582047330481323571914604365294951149538748173254652666098005799890012648264530908541858847825174992937716011217190182445972223972471258273229772829185316435478101085314865215646316409883820708447934153475666665892089198868603205196034327734252324237366395961562665173358908801899404715295967176493535990504928319356596808869306547063542127186443925904730452592397020267633169) :=
  fun h => ⟨PBD.claim_low h, PBD.not_claim_high h (by norm_num [Numerics.rho, stiffening])⟩
```
